# The shift of BeH₂ in a weak magnetic field: bounds proved in Lean

## Problem

I want rigorous lower and upper bounds on the change in the energy of beryllium hydride (BeH₂) when a magnetic field is switched on, in hartree. The field is uniform, along z, and of strength 0.0068 in atomic units (one unit is 235,052 tesla). The change is the lowest energy with the field minus the lowest without it. In both, half of the spins point along z and half against it, so only the electrons' motion contributes. Otherwise the Hamiltonian is the nonrelativistic Coulomb one, with fixed point nuclei, and the energy includes their repulsion. The Lean file below gives their positions in bohr.

## Result

The exact value is between -0.00315300 and 0.000327501.

## The claim in Lean 4

```lean
import Mathlib

open MeasureTheory

abbrev Space := EuclideanSpace ℝ (Fin 3)

/-- `N` quantum particles: their masses, their potential energy, and a condition on their wave function. -/
structure Particles (N : ℕ) where
  mass : Fin N → ℝ
  potential : (Fin N → Space) → ℝ
  Allowed : ((Fin N → Space) → ℝ) → Prop

def Particles.IsState {N : ℕ} (S : Particles N) (ψ : (Fin N → Space) → ℝ) : Prop :=
  ContDiff ℝ (⊤ : ℕ∞) ψ ∧ HasCompactSupport ψ ∧ S.Allowed ψ ∧ ∫ x, ψ x ^ 2 = 1

noncomputable def kinetic {N : ℕ} (mass : Fin N → ℝ) (ψ : (Fin N → Space) → ℝ)
    (x : Fin N → Space) : ℝ :=
  ∑ i, ∑ k, fderiv ℝ ψ x (Pi.single i (EuclideanSpace.single k 1)) ^ 2 / (2 * mass i)

noncomputable def Particles.energy {N : ℕ} (S : Particles N) (ψ : (Fin N → Space) → ℝ) : ℝ :=
  ∫ x, (kinetic S.mass ψ x + S.potential x * ψ x ^ 2)

noncomputable def Particles.groundEnergy {N : ℕ} (S : Particles N) : ℝ :=
  sInf (S.energy '' {ψ | S.IsState ψ})

/-- The Pauli principle for electrons, of which the first `up` have spin up and the rest spin down. -/
def Pauli {N : ℕ} (up : ℕ) (ψ : (Fin N → Space) → ℝ) : Prop :=
  ∀ i j : Fin N, i ≠ j → (i.val < up ↔ j.val < up) → ∀ x, ψ (x ∘ Equiv.swap i j) = -ψ x

/-- The Coulomb energy of electrons at `x`, among nuclei given as (charge, position). -/
noncomputable def coulomb {N : ℕ} (nuclei : List (ℝ × Space)) (x : Fin N → Space) : ℝ :=
  ∑ i, ((∑ j ∈ Finset.Iio i, 1 / ‖x i - x j‖) - (nuclei.map fun n => n.1 / ‖x i - n.2‖).sum)

/-- The Coulomb repulsion of the nuclei, with each pair counted once. -/
noncomputable def nuclearRepulsion : List (ℝ × Space) → ℝ
  | [] => 0
  | n :: rest => (rest.map fun m => n.1 * m.1 / ‖n.2 - m.2‖).sum + nuclearRepulsion rest

/-- `N` electrons, `up` of them with spin up, among fixed nuclei. -/
noncomputable def molecule (N up : ℕ) (nuclei : List (ℝ × Space)) : Particles N where
  mass _ := 1
  potential x := coulomb nuclei x + nuclearRepulsion nuclei
  Allowed := Pauli up

/-- The same particles, with a further condition on their wave function. -/
def Particles.restrict {N : ℕ} (S : Particles N) (P : ((Fin N → Space) → ℝ) → Prop) : Particles N :=
  { S with Allowed := fun ψ => S.Allowed ψ ∧ P ψ }

/-- The same particles, with `V` added to their potential energy. -/
def Particles.perturb {N : ℕ} (S : Particles N) (V : (Fin N → Space) → ℝ) : Particles N :=
  { S with potential := fun x => S.potential x + V x }

/-- The energy levels, by the min-max principle. They are counted from 0, with multiplicity. -/
noncomputable def Particles.level {N : ℕ} (S : Particles N) (k : ℕ) : ℝ :=
  sInf {E | ∃ ψ : Fin (k + 1) → (Fin N → Space) → ℝ, ∀ c : Fin (k + 1) → ℝ, ∑ a, c a ^ 2 = 1 →
    S.IsState (∑ a, c a • ψ a) ∧ S.energy (∑ a, c a • ψ a) ≤ E}

noncomputable def mean {N : ℕ} (f ψ : (Fin N → Space) → ℝ) : ℝ :=
  ∫ x, f x * ψ x ^ 2

/-- The value of `A` in the ground state, or its least value if there are several: the lower limit of
`A ψ` as the energy of `ψ` tends to the lowest. -/
noncomputable def Particles.groundValue {N : ℕ} (S : Particles N) (A : ((Fin N → Space) → ℝ) → ℝ) : ℝ :=
  sSup {a | ∃ ε > 0, ∀ ψ, S.IsState ψ → S.energy ψ ≤ S.groundEnergy + ε → a ≤ A ψ}

/-- The lowest energy of particles of charge -1 in a magnetic field with vector potential `A`, without
their spins' energy. The wave function is complex. -/
noncomputable def Particles.magneticEnergy {N : ℕ} (S : Particles N) (A : Space → Space) : ℝ :=
  sInf {E | ∃ ψ : (Fin N → Space) → ℂ, ContDiff ℝ (⊤ : ℕ∞) ψ ∧ HasCompactSupport ψ ∧
    S.Allowed (fun x => (ψ x).re) ∧ S.Allowed (fun x => (ψ x).im) ∧ (∫ x, ‖ψ x‖ ^ 2) = 1 ∧
    E = ∫ x, ((∑ i, ∑ k, ‖fderiv ℝ ψ x (Pi.single i (EuclideanSpace.single k 1)) +
      Complex.I * (A (x i) k : ℝ) * ψ x‖ ^ 2 / (2 * S.mass i)) + S.potential x * ‖ψ x‖ ^ 2)}

/-- The lowest energy in a uniform field `B` along z, if `up` of the `N` electrons have spin along it. -/
noncomputable def energyInField (B : ℝ) (N up : ℕ) (nuclei : List (ℝ × Space)) : ℝ :=
  (molecule N up nuclei).magneticEnergy (fun r => !₂[-B * r 1 / 2, B * r 0 / 2, 0]) +
    B * ((up : ℝ) - (N : ℝ) / 2)

noncomputable def nuclei : List (ℝ × Space) :=
  [(4, !₂[0, 0, 0]), (1, !₂[0, 2.507, 0]), (1, !₂[0, -2.507, 0])]

noncomputable def quantity : ℝ :=
  energyInField 0.0068 6 3 nuclei - (molecule 6 3 nuclei).groundEnergy

def Claim (bound : ℝ) : Prop :=
  bound ≤ quantity
```

## Numerical facts

These assertions were checked in ball arithmetic. The proof assumes them, as the proposition `Facts` about exact real numbers, with their definitions in the namespace `Numerics`. A body of `...` stands for an array in the certificate.

```python
# Left out here: 92 repetitive lines, which define qm_gauss_derivative, qm_gauss_coefficient, qm_boys_down, qm_hermite_coulomb, qm_expansion, qm_product, qm_overlap, qm_slopes, qm_triple, qm_cell, qm_below_gaussian, qm_below_shell and more.

def cof(s: Real, d: Real) -> Real:
    return 2 / sqrt(pi * s) * boys(0, d / s) if d < 0.0000000000000123456789 * s else erf(sqrt(d / s)) / sqrt(d)
def gkf(q: Real, s: Real, d: Real) -> Real:
    t = 1 + q * s
    return exp(-(q * d / t)) / (t * sqrt(t))
def L_d() -> Nat: ...
L = L_d()
def NT_d() -> Nat: ...
NT = NT_d()
def pm(g: Nat, i: Nat) -> Nat: ...
def gs(i: Nat, j: Nat) -> Nat: ...
def le(i: Nat) -> Real: ...
def cd(i: Nat, k: Nat) -> Real: ...
def sgn(g: Nat, k: Nat) -> Real: ...
@table(NT, 3)
def cc(i: Nat, k: Nat) -> Real:
    return cd(i, k) * 2.507
@table(NT)
def ex(i: Nat) -> Real:
    return exp(le(i))
def dd(i: Nat, j: Nat) -> Real:
    return sum((cc(i, k) - cc(j, k)) ** 2 for k in range(3))
@table(NT, NT)
def ps(i: Nat, j: Nat) -> Real:
    return 1 / (ex(i) + ex(j))
@table(NT, NT, 3)
def pc(i: Nat, j: Nat, k: Nat) -> Real:
    return (ex(i) * cc(i, k) + ex(j) * cc(j, k)) / (ex(i) + ex(j))
@table(NT, NT)
def Sm(i: Nat, j: Nat) -> Real:
    return exp(-(ex(i) * ex(j) * ps(i, j)) * dd(i, j)) * sqrt(pi * ps(i, j)) ** 3
def Tm(i: Nat, j: Nat) -> Real:
    return Sm(i, j) * (ex(i) * ex(j) * ps(i, j)) * (6 - 4 * (ex(i) * ex(j) * ps(i, j)) * dd(i, j))
def d4(a: Nat, b: Nat, c: Nat, d: Nat) -> Real:
    return sum((pc(a, b, k) - pc(c, d, k)) ** 2 for k in range(3))
def erc(a: Nat, b: Nat, c: Nat, d: Nat) -> Real:
    return Sm(a, b) * Sm(c, d) * cof(ps(a, b) + ps(c, d), d4(a, b, c, d))
assert L <= NT
assert all(sgn(g, k) * sgn(g, k) == 1 for g in range(8) for k in range(3))
assert all(pm(g, i) < NT and pm(g, pm(g, i)) == i and le(pm(g, i)) == le(i) and all(cd(pm(g, i), k) == sgn(g, k) * cd(i, k) for k in range(3)) for g in range(8) for i in range(NT))
assert all(pm(g, i) < L for g in range(8) for i in range(L))
assert all(gs(i, j) < 8 and gs(pm(gs(i, j), i), pm(gs(i, j), j)) == 0 for i in range(L) for j in range(L))

def ww(j: Nat) -> Real: ...
def cu(j: Nat) -> Real: ...
def kap_d() -> Real: ...
kap = kap_d()
def eta_d() -> Real: ...
eta = eta_d()
@table(2, L)
def co(w: Nat, j: Nat) -> Real:
    return 2 * ex(j) * ww(j) - cu(j) if w == 0 else -ww(j)
def kc(w: Nat) -> Real:
    return kap if w == 0 else eta
e15 = exp(-15)
def cwt(c: Real, a: Real, h: Real, q: Real, s: Real) -> Real:
    return 0 if 1 < s else c * exp(-a * q)
def cbs(c: Real, a: Real, h: Real, q: Real, s: Real, w: Real) -> Real:
    return (0 if 1 < s else w * (1 - 3 * a * h * h)) if 0 <= c else (c * e15 if 15 < a * q - s else c * exp(s - a * q) if 0 < a * q - s else c) if 1 < s else w * (1 + 3 * s * s / 4)
def clb(w: Nat, h: Real, x: Real, y: Real, z: Real) -> Real:
    @table(L)
    def s(j: Nat) -> Real:
        return 2 if co(w, j) == 0 else 2 * h * ex(j) * (abs(x - cc(j, 0)) + abs(y - cc(j, 1)) + abs(z - cc(j, 2)))
    @table(L)
    def q(j: Nat) -> Real:
        return 0 if co(w, j) == 0 else (x - cc(j, 0)) ** 2 + (y - cc(j, 1)) ** 2 + (z - cc(j, 2)) ** 2
    @table(L)
    def t(j: Nat) -> Real:
        return cwt(co(w, j), ex(j), h, q(j), s(j))
    @table(L)
    def u(j: Nat) -> Real:
        return t(j) * ex(j)
    return kc(w) + sum(cbs(co(w, j), ex(j), h, q(j), s(j), t(j)) for j in range(L)) - 2 * h * (abs(sum(u(j) * (x - cc(j, 0)) for j in range(L))) + abs(sum(u(j) * (y - cc(j, 1)) for j in range(L))) + abs(sum(u(j) * (z - cc(j, 2)) for j in range(L))))
def bad(d: Nat, w: Nat, h: Real, x: Real, y: Real, z: Real) -> Nat:
    return 0 if 0 < clb(w, h, x, y, z) else 1 if d == 0 else sum(bad(d - 1, w, h / 2, x - h / 2 + a * h, y - h / 2 + b * h, z - h / 2 + c * h) for a in range(2) for b in range(2) for c in range(2))
assert all(sgn(g, 0) == (1 if g % 2 == 0 else -1) and sgn(g, 1) == (1 if g // 2 % 2 == 0 else -1) and sgn(g, 2) == (1 if g // 4 == 0 else -1) for g in range(8))
assert all(0 <= ww(j) and all(ww(pm(g, j)) == ww(j) and cu(pm(g, j)) == cu(j) for g in range(8)) for j in range(L))
assert all(bad(18, w, 1, 2 * real(n % 8) + 1, 2 * real(n // 8 % 8) + 1, 2 * real(n // 64) + 1) == 0 for n in range(512) for w in range(2))
assert all(0 <= kc(w) + sum(min(co(w, j), 0) * exp(-ex(j) * max(16 - cc(j, k), 0) ** 2) for j in range(L)) for w in range(2) for k in range(3))

def nP_d() -> Nat: ...
nP = nP_d()
def nU_d() -> Nat: ...
nU = nU_d()
def cH_d() -> Real: ...
cH = cH_d()
eH = 0.000002
bet = 0.5 - 12 * eH - cH
eps = bet - eta
assert 0 < cH and 0 < eps and nP + nU <= L
assert all(nP <= pm(g, nP + i) and pm(g, nP + i) < nP + nU for g in range(8) for i in range(nU))
assert all((nP <= j and j < nP + nU) or cu(j) == 0 for j in range(L))
@table(L)
def ch(j: Nat) -> Real:
    return sqrt(pi * (1 / ex(j))) ** 3
def Z1d(i: Nat, j: Nat) -> Real: ...
@table(L, L)
def Z1(i: Nat, j: Nat) -> Real:
    return Z1d(pm(gs(i, j), i), pm(gs(i, j), j))
assert all(Z1(pm(g, i), pm(g, j)) == Z1(i, j) for g in range(8) for i in range(L) for j in range(L))

def Z2d(i: Nat, j: Nat) -> Real: ...
@table(L, L)
def Z2(i: Nat, j: Nat) -> Real:
    return Z2d(pm(gs(i, j), i), pm(gs(i, j), j))
assert all(Z2(pm(g, i), pm(g, j)) == Z2(i, j) for g in range(8) for i in range(L) for j in range(L))

def d3(a: Nat, b: Nat, c: Nat) -> Real:
    return sum((pc(a, b, k) - cc(c, k)) ** 2 for k in range(3))
@table(L, L)
def wU(i: Nat, u: Nat) -> Real:
    return cu(u) * Sm(i, u)
def RR(i: Nat, j: Nat) -> Real:
    return sum(wU(i, nP + u) * sum(wU(j, nP + v) * cof(ps(i, nP + u) + ps(j, nP + v), d4(i, nP + u, j, nP + v)) for v in range(nU)) for u in range(nU))
def RH(i: Nat, j: Nat) -> Real:
    return 2 * RR(i, j) if le(i) < le(j) else RR(i, j) if le(i) == le(j) else 0
def Um(i: Nat, j: Nat) -> Real:
    return sum(cu(nP + u) * (Sm(i, j) * gkf(ex(nP + u), ps(i, j), d3(i, j, nP + u))) for u in range(nU))
def Cm(i: Nat, j: Nat) -> Real:
    return sum(wU(j, nP + u) * (ch(i) * cof(ps(j, nP + u) + 1 / ex(i), d3(j, nP + u, i))) for u in range(nU))
def Dm(i: Nat, j: Nat) -> Real:
    return ch(i) * (ch(j) * cof(1 / ex(i) + 1 / ex(j), dd(i, j)))
def Kxx0(i: Nat, j: Nat) -> Real:
    return (bet + bet ** 2 / cH) * Tm(i, j) + kap * Sm(i, j) - (1 + 2 * bet / cH) * Um(i, j) + RH(i, j) / (4 * pi * cH)
def Kzx0(i: Nat, j: Nat) -> Real:
    return Cm(i, j) / (4 * pi * cH) - bet / cH * Sm(i, j)
@table(L, L)
def Kxxt(i: Nat, j: Nat) -> Real:
    return (Kxx0(i, j)) if gs(i, j) == 0 else 0
@table(L, L)
def Kxx(i: Nat, j: Nat) -> Real:
    return Kxxt(pm(gs(i, j), i), pm(gs(i, j), j))

@table(L, L)
def Kzxt(i: Nat, j: Nat) -> Real:
    return (Kzx0(i, j)) if gs(i, j) == 0 else 0
@table(L, L)
def Kzx(i: Nat, j: Nat) -> Real:
    return Kzxt(pm(gs(i, j), i), pm(gs(i, j), j))

@table(L, L)
def Kzzt(i: Nat, j: Nat) -> Real:
    return (Dm(i, j)) if gs(i, j) == 0 else 0
@table(L, L)
def Kzz(i: Nat, j: Nat) -> Real:
    return Kzzt(pm(gs(i, j), i), pm(gs(i, j), j))

@table(L, L)
def G1ht(i: Nat, j: Nat) -> Real:
    return (sum(Kxx(i, k) * Z1(k, j) for k in range(L))) if gs(i, j) == 0 else 0
@table(L, L)
def G1h(i: Nat, j: Nat) -> Real:
    return G1ht(pm(gs(i, j), i), pm(gs(i, j), j))
@table(L, L)
def G1t(i: Nat, j: Nat) -> Real:
    return (sum(Z1(k, i) * G1h(k, j) for k in range(L))) if gs(i, j) == 0 else 0
@table(L, L)
def G1(i: Nat, j: Nat) -> Real:
    return G1t(pm(gs(i, j), i), pm(gs(i, j), j))

@table(L, L)
def G2ht(i: Nat, j: Nat) -> Real:
    return (sum(Kzx(i, k) * Z1(k, j) for k in range(L))) if gs(i, j) == 0 else 0
@table(L, L)
def G2h(i: Nat, j: Nat) -> Real:
    return G2ht(pm(gs(i, j), i), pm(gs(i, j), j))
@table(L, L)
def G2t(i: Nat, j: Nat) -> Real:
    return (sum(Z2(k, i) * G2h(k, j) for k in range(L))) if gs(i, j) == 0 else 0
@table(L, L)
def G2(i: Nat, j: Nat) -> Real:
    return G2t(pm(gs(i, j), i), pm(gs(i, j), j))

@table(L, L)
def G3ht(i: Nat, j: Nat) -> Real:
    return (sum(Kzz(i, k) * Z2(k, j) for k in range(L))) if gs(i, j) == 0 else 0
@table(L, L)
def G3h(i: Nat, j: Nat) -> Real:
    return G3ht(pm(gs(i, j), i), pm(gs(i, j), j))
@table(L, L)
def G3t(i: Nat, j: Nat) -> Real:
    return (sum(Z2(k, i) * G3h(k, j) for k in range(L))) if gs(i, j) == 0 else 0
@table(L, L)
def G3(i: Nat, j: Nat) -> Real:
    return G3t(pm(gs(i, j), i), pm(gs(i, j), j))

@table(L, L)
def Rest(i: Nat, j: Nat) -> Real:
    return ((1 if i == j else 0) - sum(Sm(i, k) * Z1(k, j) for k in range(L))) if gs(i, j) == 0 else 0
@table(L, L)
def Res(i: Nat, j: Nat) -> Real:
    return Rest(pm(gs(i, j), i), pm(gs(i, j), j))

@table(L)
def wd(j: Nat) -> Real:
    return 2 * ex(j) * ww(j) / ch(j)
@table(L, L)
def G4t(i: Nat, j: Nat) -> Real:
    return (sum(Res(k, i) * wd(k) * Res(k, j) for k in range(L))) if gs(i, j) == 0 else 0
@table(L, L)
def G4(i: Nat, j: Nat) -> Real:
    return G4t(pm(gs(i, j), i), pm(gs(i, j), j))

@table(L, L)
def GG(i: Nat, j: Nat) -> Real:
    return 2 * Z2(i, j) + 2 * kap * Z1(i, j) - G1(i, j) - 2 * G2(i, j) - G3(i, j) / (4 * pi * cH) - G4(i, j)

def M_d() -> Nat: ...
M = M_d()
def bk(P: Nat) -> Nat: ...
def pl(P: Nat) -> Nat: ...
def bn(h: Nat) -> Nat: ...
def ix(h: Nat, t: Nat) -> Nat: ...
def Cp(i: Nat, p: Nat) -> Real: ...
M2 = M * M
def mK_d() -> Nat: ...
mK = mK_d()
def ma(k: Nat) -> Real: ...
def mc(k: Nat) -> Real: ...
def mph(s: Real, d: Real) -> Real:
    return sum(mc(k) * gkf(ma(k), s, d) for k in range(mK))
def erm(a: Nat, b: Nat, c: Nat, d: Nat) -> Real:
    return Sm(a, b) * Sm(c, d) * mph(ps(a, b) + ps(c, d), d4(a, b, c, d))
assert 3 <= M and all(0 <= ma(k) for k in range(mK)) and all(i < nP or Cp(i, p) == 0 for i in range(L) for p in range(M))
assert all(bk(P) < 8 and pl(P) < bn(bk(P)) and ix(bk(P), pl(P)) == P for P in range(M2))
assert all(ix(h, t) < M2 and bk(ix(h, t)) == h and pl(ix(h, t)) == t for h in range(8) for t in range(bn(h)))
assert 0 + nP <= NT and all(0 <= pm(g, 0 + i) and pm(g, 0 + i) < 0 + nP for g in range(8) for i in range(nP))
def pnk_d() -> Nat: ...
pnk = pnk_d()
def pna_d() -> Nat: ...
pna = pna_d()
def pka(k: Nat) -> Nat: ...
def pkb(k: Nat) -> Nat: ...
def pkk(a: Nat, b: Nat) -> Nat: ...
def pkg(a: Nat, b: Nat) -> Nat: ...
def pra(k: Nat) -> Nat: ...
def prk(a: Nat) -> Nat: ...
def prg(a: Nat) -> Nat: ...
def psg(g: Nat, p: Nat) -> Real: ...
assert all(Cp(pm(g, 0 + a), p) == psg(g, p) * Cp(0 + a, p) for g in range(8) for a in range(nP) for p in range(M))
assert all(pkg(a, b) < 8 and pkk(a, b) < pnk and ((pka(pkk(a, b)) == pm(pkg(a, b), 0 + a) and pkb(pkk(a, b)) == pm(pkg(a, b), 0 + b)) or (pkb(pkk(a, b)) == pm(pkg(a, b), 0 + a) and pka(pkk(a, b)) == pm(pkg(a, b), 0 + b))) for a in range(nP) for b in range(nP))
assert all(prg(a) < 8 and pra(prk(a)) < nP and 0 + pra(prk(a)) == pm(prg(a), 0 + a) for a in range(nP))
@table(pnk, nP, nP)
def pI(k: Nat, c: Nat, d: Nat) -> Real:
    return erm(pka(k), pkb(k), 0 + c, 0 + d) if d <= c else 0
@table(pnk, M, nP)
def pH1(k: Nat, s: Nat, c: Nat) -> Real:
    return sum((pI(k, c, d) if d <= c else pI(k, d, c)) * Cp(0 + d, s) for d in range(nP))
@table(M, pnk, M)
def pH2(s: Nat, k: Nat, r: Nat) -> Real:
    return sum(pH1(k, s, c) * Cp(0 + c, r) for c in range(nP))
@table(8, M, M)
def pss(g: Nat, r: Nat, s: Nat) -> Real:
    return psg(g, r) * psg(g, s)
@table(M, M, pna, nP)
def pHh(r: Nat, s: Nat, k: Nat, b: Nat) -> Real:
    return pss(pkg(pra(k), b), r, s) * pH2(s, pkk(pra(k), b), r)
@table(M, M, pna, M)
def pH3(r: Nat, s: Nat, k: Nat, q: Nat) -> Real:
    return sum(pHh(r, s, k, b) * Cp(0 + b, q) for b in range(nP))
@table(M, M, M, M)
def pH4(r: Nat, s: Nat, q: Nat, p: Nat) -> Real:
    return 0 if sum(pss(g, p, q) * pss(g, r, s) for g in range(8)) == 0 else sum(psg(prg(a), q) * pss(prg(a), r, s) * pH3(r, s, prk(a), q) * Cp(0 + a, p) for a in range(nP))

@table(M2, M2)
def mP(P: Nat, Q: Nat) -> Real:
    return pH4(P % M, Q % M, Q // M, P // M)
assert all(bk(P) == bk(Q) or mP(P, Q) == 0 for P in range(M2) for Q in range(M2))
def Vd(P: Nat, t: Nat) -> Real: ...
def uv(P: Nat) -> Real: ...
def th(P: Nat) -> Real: ...
def lam(j: Nat) -> Real: ...
def rP(p: Nat, q: Nat) -> Real: ...
def XTd(i: Nat, j: Nat) -> Real: ...
def XSd(i: Nat, j: Nat) -> Real: ...
def XNd(i: Nat, j: Nat) -> Real: ...
def sp(P: Nat) -> Nat:
    return P % M * M + P // M
def Vl(P: Nat, Q: Nat) -> Real:
    return Vd(min(P, Q), pl(max(P, Q)))
@table(M2, M2)
def Xt(P: Nat, Q: Nat) -> Real:
    return (Vl(P, Q) if min(P, Q) <= min(sp(P), sp(Q)) else Vl(sp(P), sp(Q))) - th(P) * uv(Q) if bk(P) == bk(Q) else 0
@table(M2, M2)
def Yt(P: Nat, Q: Nat) -> Real:
    return sum(Xt(P, ix(bk(P), t)) * mP(Q, ix(bk(P), t)) for t in range(bn(bk(P)))) if bk(P) == bk(Q) else 0
def Zt(P: Nat, Q: Nat) -> Real:
    return sum(Xt(P, ix(bk(P), t)) * Yt(Q, ix(bk(P), t)) for t in range(bn(bk(P)))) if bk(P) == bk(Q) else 0
@table(nP, nP)
def m0(a: Nat, b: Nat) -> Real:
    return sum(0 if lam(j) == 0 else lam(j) * erm(j, a, j, b) for j in range(L))
@table(M2)
def m1(P: Nat) -> Real:
    return sum(Cp(a, P // M) * m0(a, b) * Cp(b, P % M) for a in range(nP) for b in range(nP))
@table(M2)
def m2(P: Nat) -> Real:
    return sum(Xt(P, Q) * m1(Q) for Q in range(M2))
rho = sum(0 if lam(i) * lam(j) == 0 else lam(i) * erm(i, j, i, j) * lam(j) for i in range(L) for j in range(L))
@table(L, L)
def XT(i: Nat, j: Nat) -> Real:
    return XTd(pm(gs(i, j), i), pm(gs(i, j), j)) + XTd(pm(gs(j, i), j), pm(gs(j, i), i))
@table(L, L)
def XS(i: Nat, j: Nat) -> Real:
    return XSd(pm(gs(i, j), i), pm(gs(i, j), j)) + XSd(pm(gs(j, i), j), pm(gs(j, i), i))
def XN(i: Nat, j: Nat) -> Real:
    return XNd(pm(gs(i, j), i), pm(gs(i, j), j))
def Ct(p: Nat, i: Nat) -> Real:
    return Cp(i, p)
@table(M, L)
def rLh(i: Nat, j: Nat) -> Real:
    return sum(rP(i, k) * Ct(k, j) for k in range(M))
@table(L, L)
def rL(i: Nat, j: Nat) -> Real:
    return sum(Ct(k, i) * rLh(k, j) for k in range(M))

@table(L, L)
def R1(i: Nat, j: Nat) -> Real:
    return ((lam(i) if i == j else 0) - rL(i, j)) / 2 + XN(i, j) - XN(j, i)
tau = sum(XS(i, j) * Sm(i, j) for i in range(L) for j in range(L))
assert all(th(p * M + q) == th(q * M + p) for p in range(M) for q in range(M))
assert psd(L + L, lambda i, j: (XT(i, j) if j < L else R1(i, j - L)) if i < L else (R1(j, i - L) if j < L else XS(i - L, j - L)))
def V0(P: Nat, Q: Nat) -> Real:
    return 2 * Xt(P, Q) - Zt(P, Q) - 2 * (th(P) * m2(Q)) - rho * (th(P) * th(Q))
@table(M2, M2)
def Ve(P: Nat, Q: Nat) -> Real:
    return V0(P, Q) + 2 * (th(P) * rP(Q // M, Q % M)) - 2 * tau * (th(P) * th(Q))
@table(L, M)
def SPh(i: Nat, j: Nat) -> Real:
    return sum(Sm(i, k) * Cp(k, j) for k in range(L))
@table(M, M)
def SP(i: Nat, j: Nat) -> Real:
    return sum(Cp(k, i) * SPh(k, j) for k in range(L))

assert psd(M, lambda p, q: (1 if p == q else 0) - SP(p, q))

def ap(P: Nat) -> Nat: ...
def aq(P: Nat) -> Nat: ...
def Zd(c: Nat, k: Nat, a: Nat, t: Nat) -> Real: ...
def zn(c: Nat, p: Nat, q: Nat) -> Real: ...
def zN(c: Nat, p: Nat, r: Nat) -> Real: ...
def zH(c: Nat, p: Nat, r: Nat) -> Real: ...
def zU(c: Nat) -> Real: ...
def zO(c: Nat) -> Real: ...
def zP(c: Nat, q: Nat) -> Real: ...
def ZZ(c: Nat, k: Nat, P: Nat, Q: Nat) -> Real:
    return 0 if bk(P) != bk(Q) else (0.000000000001 if P == Q else 0) if ap(P) * ap(Q) == 0 else Zd(c, k, ap(max(P, Q)), aq(min(P, Q)))
def zz(c: Nat, k: Nat, p: Nat, q: Nat, r: Nat, s: Nat) -> Real:
    return ZZ(c, k, p * M + q, r * M + s)
tiny = 0.0000000000001
def dl(p: Nat, q: Nat) -> Real:
    return 1 if p == q else 0
def oc(q: Nat) -> Real:
    return 1 if q < 3 else 0
def zA(c: Nat, p: Nat, q: Nat, r: Nat, s: Nat) -> Real:
    return zz(c, 0, p, r, s, q) - zz(c, 1, p, s, r, q) - zz(c, 1, p, r, s, q) / 2 + zz(c, 2, p, q, r, s) + (0 if q != s else zH(c, p, r) - zN(c, p, r) + dl(p, r) * (zU(c) - oc(p) * zP(c, p) * oc(q)))
@table(4, M, M)
def zB(c: Nat, p: Nat, r: Nat) -> Real:
    return sum(zz(c, 0, p, q, r, q) + 3 / 2 * zz(c, 1, p, q, r, q) - 2 * zz(c, 2, p, q, r, q) - 2 * zz(c, 2, q, p, q, r) + zz(c, 2, q, p, r, q) + zz(c, 2, p, q, q, r) for q in range(M)) - sum(zz(c, 0, p, r, a, b) * zn(c, a, b) + zz(c, 0, a, b, p, r) * zn(c, a, b) for a in range(M) for b in range(M)) + 5 * zN(c, p, r) - 5 * zH(c, p, r) + dl(p, r) * (oc(p) * (4 * zP(c, p) - zO(c)) - 10 * zU(c) - 2 * sum(zH(c, q, q) for q in range(M)))
def zC(c: Nat) -> Real:
    return sum(zz(c, 0, p, q, r, s) * (zn(c, p, q) * zn(c, r, s)) for p in range(M) for q in range(M) for r in range(M) for s in range(M)) + sum(4 * zz(c, 2, p, q, p, q) - 2 * zz(c, 2, p, q, q, p) for p in range(M) for q in range(M)) + 12 * sum(zH(c, q, q) for q in range(M)) + 30 * zU(c) + 5 * zO(c)
def r4(c: Nat, p: Nat, q: Nat, r: Nat, s: Nat) -> Real:
    return Ve(p * M + q, r * M + s) / 2 - zA(c, p, q, r, s)
def Rm(c: Nat, P: Nat, Q: Nat) -> Real:
    return r4(c, P // M, P % M, Q // M, Q % M) + r4(c, P % M, P // M, Q % M, Q // M)
assert all(0 <= zU(c) and 0 <= zO(c) and all(0 <= zP(c, q) for q in range(3)) and (c == 0 or (zO(c) == 0 and all(zP(c, q) == 0 for q in range(3)))) and psd(M, lambda p, r: zN(c, p, r)) and psd(M, lambda p, r: zH(c, p, r)) for c in range(4))
assert all(psd(bn(h), lambda i, j: ZZ(c, k, ix(h, i), ix(h, j))) for c in range(4) for k in range(3) for h in range(8))
assert all(bk(P) == bk(Q) or abs(Rm(c, P, Q)) <= tiny for c in range(4) for P in range(M2) for Q in range(M2))
assert all(psd(bn(h), lambda i, j: Rm(c, ix(h, i), ix(h, j)) - (M2 * tiny if ix(h, i) == ix(h, j) else 0)) for c in range(4) for h in range(8))

def un_d() -> Nat: ...
un = un_d()
def uM_d() -> Nat: ...
uM = uM_d()
def ns_d() -> Nat: ...
ns = ns_d()
def nd_d() -> Nat: ...
nd = nd_d()
def st(a: Nat, i: Nat) -> Nat: ...
def da(i: Nat) -> Nat: ...
def db(i: Nat) -> Nat: ...
def Cu(a: Nat, p: Nat) -> Real: ...
def dc(i: Nat) -> Real: ...
def EU_d() -> Real: ...
EU = EU_d()
assert L + un <= NT and all(L <= pm(g, L + i) and pm(g, L + i) < L + un for g in range(8) for i in range(un))
def unk_d() -> Nat: ...
unk = unk_d()
def una_d() -> Nat: ...
una = una_d()
def uka(k: Nat) -> Nat: ...
def ukb(k: Nat) -> Nat: ...
def ukk(a: Nat, b: Nat) -> Nat: ...
def ukg(a: Nat, b: Nat) -> Nat: ...
def ura(k: Nat) -> Nat: ...
def urk(a: Nat) -> Nat: ...
def urg(a: Nat) -> Nat: ...
def usg(g: Nat, p: Nat) -> Real: ...
assert all(Cu(pm(g, L + a), p) == usg(g, p) * Cu(L + a, p) for g in range(8) for a in range(un) for p in range(uM))
assert all(ukg(a, b) < 8 and ukk(a, b) < unk and ((uka(ukk(a, b)) == pm(ukg(a, b), L + a) and ukb(ukk(a, b)) == pm(ukg(a, b), L + b)) or (ukb(ukk(a, b)) == pm(ukg(a, b), L + a) and uka(ukk(a, b)) == pm(ukg(a, b), L + b))) for a in range(un) for b in range(un))
assert all(urg(a) < 8 and ura(urk(a)) < un and L + ura(urk(a)) == pm(urg(a), L + a) for a in range(un))
@table(unk, un, un)
def uI(k: Nat, c: Nat, d: Nat) -> Real:
    return erc(uka(k), ukb(k), L + c, L + d) if d <= c else 0
@table(unk, uM, un)
def uH1(k: Nat, s: Nat, c: Nat) -> Real:
    return sum((uI(k, c, d) if d <= c else uI(k, d, c)) * Cu(L + d, s) for d in range(un))
@table(uM, unk, uM)
def uH2(s: Nat, k: Nat, r: Nat) -> Real:
    return sum(uH1(k, s, c) * Cu(L + c, r) for c in range(un))
@table(8, uM, uM)
def uss(g: Nat, r: Nat, s: Nat) -> Real:
    return usg(g, r) * usg(g, s)
@table(uM, uM, una, un)
def uHh(r: Nat, s: Nat, k: Nat, b: Nat) -> Real:
    return uss(ukg(ura(k), b), r, s) * uH2(s, ukk(ura(k), b), r)
@table(uM, uM, una, uM)
def uH3(r: Nat, s: Nat, k: Nat, q: Nat) -> Real:
    return sum(uHh(r, s, k, b) * Cu(L + b, q) for b in range(un))
@table(uM, uM, uM, uM)
def uH4(r: Nat, s: Nat, q: Nat, p: Nat) -> Real:
    return 0 if sum(uss(g, p, q) * uss(g, r, s) for g in range(8)) == 0 else sum(usg(urg(a), q) * uss(urg(a), r, s) * uH3(r, s, urk(a), q) * Cu(L + a, p) for a in range(un))

def nuc(i: Nat, j: Nat, y: Real) -> Real:
    return cof(ps(i, j), pc(i, j, 0) ** 2 + (pc(i, j, 1) - y) ** 2 + pc(i, j, 2) ** 2)
@table(un, un)
def uh0(a: Nat, b: Nat) -> Real:
    return Tm(L + a, L + b) / 2 - Sm(L + a, L + b) * (4 * nuc(L + a, L + b, 0) + nuc(L + a, L + b, 2.507) + nuc(L + a, L + b, -2.507))
@table(uM, uM)
def uh(p: Nat, q: Nat) -> Real:
    return sum(Cu(L + a, p) * uh0(a, b) * Cu(L + b, q) for a in range(un) for b in range(un))
@table(uM, uM)
def us(p: Nat, q: Nat) -> Real:
    return sum(Cu(L + a, p) * Sm(L + a, L + b) * Cu(L + b, q) for a in range(un) for b in range(un))
@table(uM, uM, uM, uM)
def ug(p: Nat, q: Nat, r: Nat, s: Nat) -> Real:
    return (uH4(r, s, q, p) + uH4(p, q, s, r)) / 2
def sx(a: Nat, i: Nat) -> Nat:
    return st(a, i % 3)
def so(a: Nat, b: Nat, i: Nat, k: Nat) -> Real:
    return us(sx(a, i), sx(b, k))
@table(ns, ns, 3, 3)
def sc(a: Nat, b: Nat, i: Nat, k: Nat) -> Real:
    return so(a, b, i + 1, k + 1) * so(a, b, i + 2, k + 2) - so(a, b, i + 1, k + 2) * so(a, b, i + 2, k + 1)
@table(ns, ns)
def sd(a: Nat, b: Nat) -> Real:
    return sum(so(a, b, 0, k) * sc(a, b, 0, k) for k in range(3))
@table(ns, ns)
def se(a: Nat, b: Nat) -> Real:
    return sum(uh(sx(a, i), sx(b, k)) * sc(a, b, i, k) + so(a, b, i, k) * (ug(sx(a, i + 1), sx(b, k + 1), sx(a, i + 2), sx(b, k + 2)) - ug(sx(a, i + 1), sx(b, k + 2), sx(a, i + 2), sx(b, k + 1))) for i in range(3) for k in range(3))
def hel(a: Nat, b: Nat, c: Nat, d: Nat) -> Real:
    return (8.5 / 2.507 - EU) * (sd(a, b) * sd(c, d)) + se(a, b) * sd(c, d) + sd(a, b) * se(c, d) + sum(sc(a, b, i, k) * sum(ug(sx(a, i), sx(b, k), sx(c, j), sx(d, l)) * sc(c, d, j, l) for j in range(3) for l in range(3)) for i in range(3) for k in range(3))
assert all(st(da(i), k) < uM and st(db(i), k) < uM for i in range(nd) for k in range(3))
assert show(sum(dc(i) * hel(da(i), da(j), db(i), db(j)) * dc(j) for i in range(nd) for j in range(nd))) < 0

def vK_d() -> Nat: ...
vK = vK_d()
def nm_d() -> Nat: ...
nm = nm_d()
def va(k: Nat) -> Real: ...
def vc(k: Nat) -> Real: ...
def mesh(i: Nat) -> Real: ...
def e0_d() -> Real: ...
e0 = e0_d()
def wo_d() -> Real: ...
wo = wo_d()
def vo_d() -> Real: ...
vo = vo_d()
assert 0 < wo and 0 < vo and 0 < nm and mesh(0) == 0 and mesh(nm) == 0 and all(0 <= va(k) and 0 <= vc(k) for k in range(vK))
def nY(a: Nat) -> Real:
    return 0 if a == 0 else 1 if a == 1 else -1
def nZ(a: Nat) -> Real:
    return 4 if a == 0 else 1
assert all(cd(nP + u, 0) == 0 and cd(nP + u, 2) == 0 and (cd(nP + u, 1) == 0 or cd(nP + u, 1) == 1 or cd(nP + u, 1) == -1) for u in range(nU))
def cn(a: Nat, u: Nat) -> Real:
    return cu(nP + u) if cd(nP + u, 1) == nY(a) else 0
def Pa(a: Nat, r: Real, R: Real, k: Nat) -> Real:
    return qm_below_poles(eH, -nZ(a), 6, r, R, k) + qm_below_soft(nZ(a), 1 / sqrt(wo + vo), 6, r, R, k) + sum(qm_below_gaussian(cn(a, u), ex(nP + u), 6, r, R, k) for u in range(nU))
def Pb(r: Real, R: Real, k: Nat) -> Real:
    return qm_below_poles(0, 1, 6, r, R, k) + qm_below_soft(-1, 1 / sqrt(wo + wo), 6, r, R, k) + sum(qm_below_gaussian(-vc(j), va(j), 6, r, R, k) for j in range(vK))
def Pc(r: Real, R: Real, k: Nat) -> Real:
    return sum(qm_below_gaussian(0 if ma(l) + va(j) == 0 else mc(l) * vc(j), ma(l) + va(j), 6, r, R, k) for l in range(mK) for j in range(vK))
assert all(-0.00011 <= Pa(a, mesh(i), mesh(i + 1), 0) + sum(min(0, Pa(a, mesh(i), mesh(i + 1), k + 1)) for k in range(6)) for a in range(3) for i in range(nm))
assert all(-e0 <= Pb(mesh(i), mesh(i + 1), 0) + sum(min(0, Pb(mesh(i), mesh(i + 1), k + 1)) for k in range(6)) for i in range(nm))
cinf = sum(mc(l) * vc(j) if ma(l) + va(j) == 0 else 0 for l in range(mK) for j in range(vK))
assert all(1 - cinf <= Pc(mesh(i), mesh(i + 1), 0) + sum(min(0, Pc(mesh(i), mesh(i + 1), k + 1)) for k in range(6)) for i in range(nm))
def sof(m: Real, r: Real) -> Real:
    return 2 * m / sqrt(pi) * boys(0, m ** 2 * r ** 2)
Eb = 8.5 / 2.507 - 15 * e0 - 6 * (1 / sqrt(2 * pi * wo)) - 6 * kap - 0.00198 - sum(nZ(a) * sof(1 / sqrt(vo + vo), abs(nY(a) * 2.507 - nY(b) * 2.507)) * nZ(b) for a in range(3) for b in range(3)) / 2
@table(4)
def Ec(c: Nat) -> Real:
    return show(Eb - zC(c))

def mo(n: Nat, p: Real, s: Real) -> Real:
    return 1 if n == 0 else p if n == 1 else p * mo(n - 1, p, s) + (n - 1) * s / 2 * mo(n - 2, p, s)
def mom(i: Nat, j: Nat, m: Nat, n: Nat) -> Real:
    return Sm(i, j) * (mo(m, pc(i, j, 0), ps(i, j)) * mo(n, pc(i, j, 1), ps(i, j)))
def Sk(k: Nat, i: Nat, j: Nat) -> Real:
    return sum(choose(k, a) / real(4) ** k * mom(i, j, 2 * a, 2 * (k - a)) for a in range(k + 1))
@table(L, L)
def S1(i: Nat, j: Nat) -> Real:
    return Sk(1, i, j)
@table(L, L)
def S2(i: Nat, j: Nat) -> Real:
    return Sk(2, i, j)
@table(L, L)
def Lt(i: Nat, j: Nat) -> Real:
    return ex(i) * (cc(i, 1) * mom(i, j, 1, 0) - cc(i, 0) * mom(i, j, 0, 1))
@table(L, L)
def NL(i: Nat, j: Nat) -> Real:
    return ex(i) * ex(j) * (cc(i, 1) * cc(j, 1) * mom(i, j, 2, 0) + cc(i, 0) * cc(j, 0) * mom(i, j, 0, 2) - (cc(i, 1) * cc(j, 0) + cc(i, 0) * cc(j, 1)) * mom(i, j, 1, 1))
@table(L, L)
def Mat(i: Nat, j: Nat) -> Real:
    return (Sm(i, j) + 0.078 * S1(i, j) + 0.0149 * S2(i, j) + 0.00074 * Sk(4, i, j)) if gs(i, j) == 0 else 0
@table(L, L)
def Ma(i: Nat, j: Nat) -> Real:
    return Mat(pm(gs(i, j), i), pm(gs(i, j), j))

@table(L, L)
def Mbt(i: Nat, j: Nat) -> Real:
    return (10 / 3 * Sm(i, j) + 1 / 576 * Sk(4, i, j)) if gs(i, j) == 0 else 0
@table(L, L)
def Mb(i: Nat, j: Nat) -> Real:
    return Mbt(pm(gs(i, j), i), pm(gs(i, j), j))

def Z0d(i: Nat, j: Nat) -> Real: ...
@table(L, L)
def Z0(i: Nat, j: Nat) -> Real:
    return Z0d(pm(gs(i, j), i), pm(gs(i, j), j))
assert all(Z0(pm(g, i), pm(g, j)) == Z0(i, j) for g in range(8) for i in range(L) for j in range(L))

def Z3d(i: Nat, j: Nat) -> Real: ...
@table(L, L)
def Z3(i: Nat, j: Nat) -> Real:
    return Z3d(pm(gs(i, j), i), pm(gs(i, j), j))
assert all(Z3(pm(g, i), pm(g, j)) == Z3(i, j) for g in range(8) for i in range(L) for j in range(L))

def Z4d(i: Nat, j: Nat) -> Real: ...
@table(L, L)
def Z4(i: Nat, j: Nat) -> Real:
    return Z4d(pm(gs(i, j), i), pm(gs(i, j), j))
assert all(Z4(pm(g, i), pm(g, j)) == Z4(i, j) for g in range(8) for i in range(L) for j in range(L))

@table(L, L)
def Q0ht(i: Nat, j: Nat) -> Real:
    return (sum(Sm(i, k) * Z0(k, j) for k in range(L))) if gs(i, j) == 0 else 0
@table(L, L)
def Q0h(i: Nat, j: Nat) -> Real:
    return Q0ht(pm(gs(i, j), i), pm(gs(i, j), j))
@table(L, L)
def Q0t(i: Nat, j: Nat) -> Real:
    return (sum(Z0(k, i) * Q0h(k, j) for k in range(L))) if gs(i, j) == 0 else 0
@table(L, L)
def Q0(i: Nat, j: Nat) -> Real:
    return Q0t(pm(gs(i, j), i), pm(gs(i, j), j))

@table(L, L)
def Q1ht(i: Nat, j: Nat) -> Real:
    return (sum(Ma(i, k) * Z3(k, j) for k in range(L))) if gs(i, j) == 0 else 0
@table(L, L)
def Q1h(i: Nat, j: Nat) -> Real:
    return Q1ht(pm(gs(i, j), i), pm(gs(i, j), j))
@table(L, L)
def Q1t(i: Nat, j: Nat) -> Real:
    return (sum(Z3(k, i) * Q1h(k, j) for k in range(L))) if gs(i, j) == 0 else 0
@table(L, L)
def Q1(i: Nat, j: Nat) -> Real:
    return Q1t(pm(gs(i, j), i), pm(gs(i, j), j))

@table(L, L)
def Q2ht(i: Nat, j: Nat) -> Real:
    return (sum(Mb(i, k) * Z4(k, j) for k in range(L))) if gs(i, j) == 0 else 0
@table(L, L)
def Q2h(i: Nat, j: Nat) -> Real:
    return Q2ht(pm(gs(i, j), i), pm(gs(i, j), j))
@table(L, L)
def Q2t(i: Nat, j: Nat) -> Real:
    return (sum(Z4(k, i) * Q2h(k, j) for k in range(L))) if gs(i, j) == 0 else 0
@table(L, L)
def Q2(i: Nat, j: Nat) -> Real:
    return Q2t(pm(gs(i, j), i), pm(gs(i, j), j))

@table(L, L)
def NYht(i: Nat, j: Nat) -> Real:
    return (sum(NL(i, k) * Z1(k, j) for k in range(L))) if gs(i, j) == 0 else 0
@table(L, L)
def NYh(i: Nat, j: Nat) -> Real:
    return NYht(pm(gs(i, j), i), pm(gs(i, j), j))
@table(L, L)
def NYt(i: Nat, j: Nat) -> Real:
    return (sum(Z1(k, i) * NYh(k, j) for k in range(L))) if gs(i, j) == 0 else 0
@table(L, L)
def NY(i: Nat, j: Nat) -> Real:
    return NYt(pm(gs(i, j), i), pm(gs(i, j), j))

def O0(i: Nat, j: Nat) -> Real:
    return 2 * Z0(i, j) - Q0(i, j)
def O1(i: Nat, j: Nat) -> Real:
    return 2 * Z3(i, j) - Q1(i, j)
def O2(i: Nat, j: Nat) -> Real:
    return 2 * Z4(i, j) - Q2(i, j)

def CA(i: Nat, p: Nat) -> Real: ...
def K2(p: Nat, q: Nat) -> Real: ...
def ca_d() -> Real: ...
ca = ca_d()
def cb_d() -> Real: ...
cb = cb_d()
def cg_d() -> Real: ...
cg = cg_d()
def W0_d() -> Real: ...
W0 = W0_d()
def sa_d() -> Real: ...
sa = sa_d()
def sb_d() -> Real: ...
sb = sb_d()
def rh_d() -> Real: ...
rh = rh_d()
@table(4, M, L)
def BLh(c: Nat, i: Nat, j: Nat) -> Real:
    return sum(zB(c, i, k) * Ct(k, j) for k in range(M))
@table(4, L, L)
def BL(c: Nat, i: Nat, j: Nat) -> Real:
    return XT(i, j) + sum(Ct(k, i) * BLh(c, k, j) for k in range(M))
@table(M, L)
def KLh(i: Nat, j: Nat) -> Real:
    return sum(K2(i, k) * Ct(k, j) for k in range(M))
@table(L, L)
def KL(i: Nat, j: Nat) -> Real:
    return sum(Ct(k, i) * KLh(k, j) for k in range(M))

@table(L, M)
def Jth(i: Nat, j: Nat) -> Real:
    return sum(Lt(i, k) * Cp(k, j) for k in range(L))
@table(L, M)
def Jt(i: Nat, j: Nat) -> Real:
    return sum(Z1(k, i) * Jth(k, j) for k in range(L))

@table(L, M)
def Jah(i: Nat, j: Nat) -> Real:
    return sum(Lt(i, k) * CA(k, j) for k in range(L))
@table(L, M)
def Ja(i: Nat, j: Nat) -> Real:
    return sum(Z1(k, i) * Jah(k, j) for k in range(L))

@table(L, M)
def Lqh(i: Nat, j: Nat) -> Real:
    return sum(Lt(i, k) * Cp(k, j) for k in range(L))
@table(M, M)
def Lq(i: Nat, j: Nat) -> Real:
    return sum(CA(k, i) * Lqh(k, j) for k in range(L))

@table(L, M)
def Sqh(i: Nat, j: Nat) -> Real:
    return sum(S1(i, k) * Cp(k, j) for k in range(L))
@table(M, M)
def Sq(i: Nat, j: Nat) -> Real:
    return sum(CA(k, i) * Sqh(k, j) for k in range(L))

@table(L, M)
def Saah(i: Nat, j: Nat) -> Real:
    return sum(S1(i, k) * CA(k, j) for k in range(L))
@table(M, M)
def Saa(i: Nat, j: Nat) -> Real:
    return sum(CA(k, i) * Saah(k, j) for k in range(L))

@table(L, M)
def Sbbh(i: Nat, j: Nat) -> Real:
    return sum(S2(i, k) * CA(k, j) for k in range(L))
@table(M, M)
def Sbb(i: Nat, j: Nat) -> Real:
    return sum(CA(k, i) * Sbbh(k, j) for k in range(L))

@table(L, M)
def Naah(i: Nat, j: Nat) -> Real:
    return sum(NL(i, k) * CA(k, j) for k in range(L))
@table(M, M)
def Naa(i: Nat, j: Nat) -> Real:
    return sum(CA(k, i) * Naah(k, j) for k in range(L))

def JA(i: Nat, j: Nat) -> Real:
    return GG(i, j) + W0 * O0(i, j) - BL(0, i, j) - (NY(i, j) - sum(Jt(i, k) * Jt(j, k) for k in range(M))) / ca + cg * sum(Ct(k, i) * Ct(k, j) for k in range(M))
def JB(p: Nat, q: Nat) -> Real:
    return K2(p, q) - Saa(p, q) / eps + 2 * Sq(p, q) / eps + (ca + cb) * dl(p, q) - (Sbb(p, q) - sum(Sq(p, k) * Sq(q, k) for k in range(M))) / (eps ** 2 * cb) - (Naa(p, q) - sum(Lq(p, k) * Lq(q, k) for k in range(M))) / cg
def JC(i: Nat, p: Nat) -> Real:
    return Ja(i, p) - Jt(i, p) + sum(Ct(k, i) * Lq(p, k) for k in range(M))
Ka = 0.0068 ** 2 * (1 / ((1 - sa) * eps) - 1 / 2)
W1 = Ka * rh / sa
W3 = 0.0068 ** 2 / 2 * rh / sb
assert 0 < ca and 0 < cb and 0 < cg and 0 <= W0 and 0 < sa and sa < 1 and 0 < sb and sb < 1 and 0 < Ka and 0 < rh and 0.18 <= eps
assert psd(L + M, lambda i, j: (JA(i, j) if j < L else JC(i, j - L)) if i < L else (JC(j, i - L) if j < L else JB(i - L, j - L)))
assert psd(L, lambda i, j: GG(i, j) + W1 * O1(i, j) - BL(1, i, j) - 0.0068 ** 2 / (sa * (1 - sa)) * KL(i, j))
assert psd(L, lambda i, j: GG(i, j) + O2(i, j) - BL(2, i, j) - 0.007225 * NY(i, j))
assert psd(L, lambda i, j: GG(i, j) + W3 * O1(i, j) - BL(3, i, j))
tt = 0.0000000000000000000001
assert all(ch(j) <= 1000 and exp(-ex(j) * (3195 - 19 * (cc(j, 0) ** 2 + cc(j, 1) ** 2))) <= tt ** 2 for j in range(L))
assert show(sum(abs(BL(2, i, j)) for i in range(L) for j in range(L)) * (4000 * tt)) <= 0.00001
assert sum(abs(cu(j)) * tt ** 2 for j in range(L)) + 3 * eH <= kap

assert rh <= 12.5501
assert EU + 6 * (W0 + cg) <= Ec(0)
assert EU + 0.001 + 1.5960 <= Ec(2)
assert show(sa * (EU - Ec(1)) + 6 * (0.0068 ** 2 / (1 - sa) * (ca + cb)) + 6 * Ka * 12.592) <= 0.00315300
assert show(sb * (EU + 0.001 - Ec(3)) + 6 * (0.0068 ** 2 / 2) * 12.592) <= 0.00032750
```

The certificate's arrays, by value or by size: L_d = 1110; NT_d = 1222; pm: 8 × 1222; gs: 1110 × 1110; le: 1222; cd: 1222 × 3; sgn: 8 × 3; ww: 1110; cu: 1110; kap_d = 0.045; eta_d = 0.268; nP_d = 156; nU_d = 47; cH_d = 0.045; Z1d: 1110 × 1110; Z2d: 1110 × 1110; pnk_d = 2668; pna_d = 55; pka: 2668; pkb: 2668; pkk: 156 × 156; pkg: 156 × 156; pra: 55; prk: 156; prg: 156; psg: 8 × 62; unk_d = 1612; una_d = 46; uka: 1612; ukb: 1612; ukk: 112 × 112; ukg: 112 × 112; ura: 46; urk: 112; urg: 112; usg: 8 × 50; Cp: 1110 × 62; Cu: 1222 × 50; un_d = 112; uM_d = 50; ns_d = 625; nd_d = 3500; st: 625 × 3; da: 3500; db: 3500; dc: 3500; EU_d = -15.891943115927777; M_d = 62; bk: 3844; pl: 3844; bn = [624, 502, 558, 438, 522, 402, 460, 338]; ix: 8 × 624; mK_d = 13; ma = [0.0, 0.008, 0.014, 0.024, 0.04, 0.075, 0.16, 0.45, 1.5, 5.5, 22.0, 100.0, 700.0]; mc: 13; Vd: 3844 × 624; uv: 3844; th: 3844; lam: 1110; rP: 62 × 62; XTd: 1110 × 1110; XSd: 1110 × 1110; XNd: 1110 × 1110; vK_d = 30; va: 30; vc: 30; e0_d = 0.00151; mesh: 13602; nm_d = 13601; wo_d = 19.53125; vo_d = 22.13125; ap: 3844; aq: 3844; Zd: 4 × 3 × 1089 × 256; zn: 4 × 62 × 62; zN: 4 × 62 × 62; zH: 4 × 62 × 62; zU = [0.111655217603163, 0.05152312466722048, 0.03878815611776408, 0.07093792550492875]; zO = [0.0, 0.0, 0.0, 0.0]; zP: 4 × 62; ….

The calls to `show` printed:

```text
[-1.000002546808449445676604e-5 +/- 6.88e-30]
[-15.52758645356763732668758 +/- 4.59e-24]
[-14.40736247006403316979130 +/- 4.96e-24]
[-14.29491010937231829176440 +/- 4.25e-24]
[-14.42349874738286995759143 +/- 2.98e-24]
[3.490054700783136247802174e-6 +/- 4.29e-31]
[0.003152968108472113320883164 +/- 5.04e-29]
[0.0003274696126682796670218247 +/- 3.04e-29]
```

## Proof

Comments that start with `-->` or `/->` are Lean's own output: what is new in the first goal and its hypotheses before the next tactic, apart from very long entries. In them, … is a subterm that hasn't changed since that goal or hypothesis was last shown.

```lean
-- Left out here: 1212 repetitive declarations (Config, unit, unitOf, …, tacticIsplit_).
section
noncomputable section
namespace BH
open QM Numerics Finset Real
theorem icg {X : Type*} [MeasureSpace X] {f g : X → ℝ} (h : ∀ x, f x = g x) : ∫ x, f x = ∫ x, g x := by simp only [h]
theorem scg {n : ℕ} {f g : ℕ → ℝ} (h : ∀ i < n, f i = g i) : ∑ i ∈ range n, f i = ∑ i ∈ range n, g i :=
  sum_congr rfl fun i hi => h i (mem_range.1 hi)
macro "sring" : tactic => `(tactic| ((repeat (refine Finset.sum_congr rfl fun _ _ => ?_)); ring))
theorem nsq (x y : Space) : ‖x - y‖ ^ 2 = (x 0 - y 0)^2 + (x 1 - y 1)^2 + (x 2 - y 2)^2 := by
  simp [EuclideanSpace.norm_sq_eq, Fin.sum_univ_three]
theorem sum3 (f : ℕ → ℝ) : ∑ k ∈ range 3, f k = f 0 + f 1 + f 2 := by simp [sum_range_succ]
theorem sum2 {V} [AddCommMonoid V] (f : ℕ → V) : ∑ k ∈ range 2, f k = f 0 + f 1 := by simp [sum_range_succ]
def cl (s : ℝ) (P x : Space) : ℝ := (√(π * s) ^ 3)⁻¹ * exp (-(1/s) * ‖x - P‖ ^ 2)
variable {s t : ℝ} {P Q : Space}
@[fun_prop] theorem cl_trial (hs : 0 < s) : Trial (cl s P) := by
  unfold cl; /-> ⊢ Trial fun x => (√(π * s) ^ 3)⁻¹ * rexp (-(1 / s) * ‖x - P‖ ^ 2) -/ fun_prop (disch := positivity)
theorem cl_eq (x) : cl s P x = (√(π * s) ^ 3)⁻¹ * hermiteGauss (1/s) 0 (P - x) := by
  simp [cl, hermiteGauss, qm_gauss_derivative, norm_sub_rev]
theorem hC0 (p : ℝ) (X : Space) : hermiteCoulomb 0 p 0 X = boys 0 (p * ‖X‖^2) := by
  rw [show (0 : Fin 3 → ℕ) = ![0,0,0] by decide, hermiteCoulomb_zero]
  simp [EuclideanSpace.norm_sq_eq, Fin.sum_univ_three]
theorem cube (h : 0 ≤ s) : √s ^ 3 = s * √s := by rw [pow_succ, sq_sqrt h]
theorem cl_gauss (hs : 0 < s) (ht : 0 ≤ t) : ∫ x, exp (-t * ‖x - Q‖^2) * cl s P x = gkf t s (‖P - Q‖^2) := by
  simp only [cl_eq, mul_left_comm (rexp _), integral_const_mul]
  --> ⊢ (√(π * s) ^ 3)⁻¹ * ∫ (a : Space), rexp (-t * ‖a - Q‖ ^ 2) * hermiteGauss (1 / s) 0 (P - a) = gkf t s (‖P - Q‖ ^ 2)
  rw [hermiteGauss_gaussian (by positivity) ht, show π / (1/s+t) = π * s / (1+t*s) by field_simp, sqrt_div (by positivity)]
  --> ⊢ (√(π * s) ^ 3)⁻¹ * ((√(π * s) / √(1 + t * s)) ^ 3 * hermiteGauss (1 / s * t / (1 / s + t)) 0 (P - Q)) = gkf t s (‖P - Q‖ ^ 2)
  have : -(1/s*t/(1/s+t)) * ‖P-Q‖^2 = -(t*‖P-Q‖^2/(1+t*s)) := by field_simp
  simp only [hermiteGauss, this, gkf]
  --> ⊢ (√(π * s) ^ 3)⁻¹ * ((√(π * s) / √(1 + t * s)) ^ 3 * ((∏ x, qm_gauss_derivative (0 x) (1 / s * t / (1 / s + t)) ((P - Q).ofLp x)) * rexp (-(t * ‖P - Q‖ ^ 2 / (1 + t * s))))) = rexp (-(t * ‖P - Q‖ ^ 2 / (1 + t * s))) / ((1 + t * s) * √(1 + t * s))
  rw [← cube (s := 1+t*s) (by positivity)]
  --> ⊢ … = … / √(1 + t * s) ^ 3
  simp [qm_gauss_derivative]
  --> ⊢ (√(π * s) ^ 3)⁻¹ * ((√(π * s) / √(1 + t * s)) ^ 3 * …) = …
  field_simp
theorem cl_one (hs : 0 < s) : ∫ x, cl s P x = 1 := by simpa [gkf] using cl_gauss (P := P) (Q := 0) hs le_rfl
theorem cof_eq (hs : 0 < s) (ht : 0 ≤ t) : cof s (t^2) = softCoulomb (1/√s) t := by
  unfold cof; split_ifs with h
  --> h : t ^ 2 < 123456789e-22 * s  ⊢ 2 / √(π * s) * boys 0 (t ^ 2 / s) = softCoulomb (1 / √s) t
  · rw [softCoulomb_eq_boys, sqrt_mul pi_pos.le, div_pow, sq_sqrt hs.le]; /-> ⊢ 2 / (√π * √s) * boys 0 (t ^ 2 / s) = 2 * (1 / √s) / √π * boys 0 (1 ^ 2 / s * t ^ 2) -/ congr 1 <;> ring_nf
  --> h : ¬t ^ 2 < 123456789e-22 * s  ⊢ erf √(t ^ 2 / s) / √(t ^ 2) = softCoulomb (1 / √s) t
  · rw [softCoulomb_eq_erf, sqrt_div (sq_nonneg _), sqrt_sq ht]; /-> ⊢ erf (t / √s) / t = erf (1 / √s * t) / t -/ ring_nf
    --> ⊢ t ≠ 0
    rintro rfl; apply h; /-> ht : 0 ≤ 0;  h : ¬0 ^ 2 < 123456789e-22 * s  ⊢ 0 ^ 2 < 123456789e-22 * s -/ linarith
theorem cl_coul (hs : 0 < s) : ∫ x, 1 / ‖x - Q‖ * cl s P x = cof s (‖P - Q‖^2) := by
  simp only [cl_eq, mul_left_comm (1 / ‖_‖), integral_const_mul]
  --> ⊢ (√(π * s) ^ 3)⁻¹ * ∫ (a : Space), 1 / ‖a - Q‖ * hermiteGauss (1 / s) 0 (P - a) = cof s (‖P - Q‖ ^ 2)
  rw [hermiteGauss_coulomb (by positivity), hC0, cof_eq hs (norm_nonneg _), softCoulomb_eq_boys, cube (by positivity), sqrt_mul pi_pos.le, div_pow, sq_sqrt hs.le]
  --> ⊢ (π * s * (√π * √s))⁻¹ * (2 * π / (1 / s) * boys 0 (1 / s * ‖P - Q‖ ^ 2)) = 2 * (1 / √s) / √π * boys 0 (1 ^ 2 / s * ‖P - Q‖ ^ 2)
  field_simp
theorem cl_soft (hs : 0 < s) (ht : 0 < t) : ∫ x, softCoulomb (1/√t) ‖x - Q‖ * cl s P x = softCoulomb (1/√(t+s)) ‖P - Q‖ := by
  simp only [cl_eq, mul_left_comm (softCoulomb _ _), integral_const_mul]
  --> ⊢ (√(π * s) ^ 3)⁻¹ * ∫ (a : Space), softCoulomb (1 / √t) ‖a - Q‖ * hermiteGauss (1 / s) 0 (P - a) = softCoulomb (1 / √(t + s)) ‖P - Q‖
  rw [hermiteGauss_softCoulomb (by positivity) (by positivity), hC0, softCoulomb_eq_boys, cube (by positivity), sqrt_mul pi_pos.le]
  --> ⊢ (π * s * (√π * √s))⁻¹ * (2 * π / (1 / s) * (1 / √t / √(1 / s + (1 / √t) ^ 2)) * boys 0 (1 / s * (1 / √t) ^ 2 / (1 / s + (1 / √t) ^ 2) * ‖P - Q‖ ^ 2)) = 2 * (1 / √(t + s)) / √π * boys 0 ((1 / √(t + s)) ^ 2 * ‖P - Q‖ ^ 2)
  simp only [div_pow, sq_sqrt ht.le, sq_sqrt (add_pos ht hs).le, one_pow]
  --> ⊢ (π * s * (√π * √s))⁻¹ * (2 * π / (1 / s) * (1 / √t / √(1 / s + 1 / t)) * boys 0 (1 / s * (1 / t) / (1 / s + 1 / t) * ‖P - Q‖ ^ 2)) = 2 * (1 / √(t + s)) / √π * boys 0 (1 / (t + s) * ‖P - Q‖ ^ 2)
  rw [show 1/s+1/t = (t+s)/(s*t) by field_simp, sqrt_div (by positivity), sqrt_mul hs.le]
  --> ⊢ (π * s * (√π * √s))⁻¹ * (2 * π / (1 / s) * (1 / √t / (√(t + s) / (√s * √t))) * boys 0 (1 / s * (1 / t) / ((t + s) / (s * t)) * ‖P - Q‖ ^ 2)) = …
  field_simp
theorem cl_two {K : Space → ℝ} (hK : Weight K) (hs : 0 < s) (ht : 0 < t) :
    ∫ x, ∫ y, cl s P x * cl t Q y * K (x - y) = ∫ x, K (x - Q) * cl (s+t) P x := by
  have h (a b c d e : ℝ) : a*b*(c*d)*e = (a*c)*(b*d*e) := by ring
  simp only [cl_eq, h, integral_const_mul, mul_left_comm (K _)]
  --> ⊢ (√(π * s) ^ 3)⁻¹ * (√(π * t) ^ 3)⁻¹ * ∫ (a : Space) (a_1 : Space), hermiteGauss (1 / s) 0 (P - a) * hermiteGauss (1 / t) 0 (Q - a_1) * K (a - a_1) = (√(π * (s + t)) ^ 3)⁻¹ * ∫ (a : Space), K (a - Q) * hermiteGauss (1 / (s + t)) 0 (P - a)
  rw [hermiteGauss_interaction (by positivity) (by positivity) hK, show 1/s*(1/t)/(1/s+1/t) = 1/(s+t) by field_simp; /-> ⊢ s + t = t + s -/ ring,
    show π/(1/s+1/t) = (π*s)*(π*t)/(π*(s+t)) by field_simp; ring, sqrt_div (by positivity), sqrt_mul (x := π*s) (by positivity)]
  --> ⊢ (√(π * s) ^ 3)⁻¹ * (√(π * t) ^ 3)⁻¹ * ((-1) ^ (0 0 + 0 1 + 0 2) * (√(π * s) * √(π * t) / √(π * (s + t))) ^ 3 * ∫ (x : Space), K (x - Q) * hermiteGauss (1 / (s + t)) (0 + 0) (P - x)) = …
  simp only [Pi.zero_apply, add_zero, pow_zero]
  --> ⊢ (√(π * s) ^ 3)⁻¹ * (√(π * t) ^ 3)⁻¹ * (1 * … * ∫ (x : Space), K (x - Q) * hermiteGauss (1 / (s + t)) 0 (P - x)) = …
  field_simp

def ctr (i : ℕ) : Space := !₂[cc i 0, cc i 1, cc i 2]
def pct (i j : ℕ) : Space := !₂[pc i j 0, pc i j 1, pc i j 2]
def gg (i : ℕ) (x : Space) : ℝ := exp (-ex i * ‖x - ctr i‖ ^ 2)
theorem ex_pos (i) : 0 < ex i := exp_pos _
theorem ps_pos (i j) : 0 < ps i j := by unfold ps ex; /-> ⊢ 0 < 1 / (rexp (le i) + rexp (le j)) -/ positivity
@[fun_prop] theorem gg_trial (i) : Trial (gg i) := by have := ex_pos i; unfold gg; /-> this : 0 < ex i  ⊢ Trial fun x => rexp (-ex i * ‖x - ctr i‖ ^ 2) -/ fun_prop (disch := positivity)
@[fun_prop] theorem nsq_diff : Differentiable ℝ fun x : Space => ‖x - P‖^2 := (differentiable_id.sub_const P).norm_sq ℝ
@[fun_prop] theorem gg_diff (i) : Differentiable ℝ (gg i) := (nsq_diff.const_mul _).exp
theorem dd_eq (i j) : ‖ctr i - ctr j‖^2 = dd i j := by simp [nsq, dd, sum3, ctr]
theorem d4_eq (a b c d) : ‖pct a b - pct c d‖^2 = d4 a b c d := by simp [nsq, d4, sum3, pct]
theorem gg_mul (i j x) : gg i x * gg j x = Sm i j * cl (ps i j) (pct i j) x := by
  have := ex_pos i; have := ex_pos j; have := ps_pos i j
  --> this✝¹ : 0 < ex i;  this✝ : 0 < ex j;  this : 0 < ps i j
  unfold Sm cl gg
  --> ⊢ rexp (-ex i * ‖x - ctr i‖ ^ 2) * rexp (-ex j * ‖x - ctr j‖ ^ 2) = rexp (-(ex i * ex j * ps i j) * dd i j) * √(π * ps i j) ^ 3 * ((√(π * ps i j) ^ 3)⁻¹ * rexp (-(1 / ps i j) * ‖x - pct i j‖ ^ 2))
  rw [mul_assoc (rexp _), mul_inv_cancel_left₀ (by positivity), ← exp_add, ← exp_add]; congr 1
  --> ⊢ -ex i * ‖x - ctr i‖ ^ 2 + -ex j * ‖x - ctr j‖ ^ 2 = -(ex i * ex j * ps i j) * dd i j + -(1 / ps i j) * ‖x - pct i j‖ ^ 2
  simp [nsq, dd, sum3, ctr, pct, pc, ps]; field_simp; ring
theorem Sm_eq (i j) : ∫ x, gg i x * gg j x = Sm i j := by simp [gg_mul, integral_const_mul, cl_one (ps_pos i j)]
theorem gg_pot (V : Space → ℝ) (i j) : ∫ x, V x * (gg i x * gg j x) = Sm i j * ∫ x, V x * cl (ps i j) (pct i j) x := by
  simp only [gg_mul, mul_left_comm (V _), integral_const_mul]
theorem gg_two {K : Space → ℝ} (hK : Weight K) (a b c d) : ∫ x, ∫ y, gg a x * gg b x * (gg c y * gg d y) * K (x - y) =
    Sm a b * Sm c d * ∫ x, K (x - pct c d) * cl (ps a b + ps c d) (pct a b) x := by
  have h (a b c d e : ℝ) : a*b*(c*d)*e = (a*c)*(b*d*e) := by ring
  simp only [gg_mul, h, integral_const_mul, cl_two hK (ps_pos _ _) (ps_pos _ _)]
theorem gg_gto (i) : gg i = gto (ex i) (ctr i) 0 := by ext x; /-> x : Space  ⊢ gg i x = gto (ex i) (ctr i) 0 x -/ simp [gg, gto]
theorem pd_gg (i k x) : pd (unit k) (gg i) x = -2 * ex i * (x k - ctr i k) * gg i x := by
  unfold gg; rw [pd_exp (nsq_diff.const_mul _ _), pd_const_mul, pd_norm_sq]; /-> ⊢ rexp (-ex i * ‖x - ctr i‖ ^ 2) * (-ex i * (2 * (x.ofLp k - (ctr i).ofLp k))) = … * rexp (-ex i * ‖x - ctr i‖ ^ 2) -/ ring
theorem Tm_eq (i j) : ∑ k, ∫ x, pd (unit k) (gg i) x * pd (unit k) (gg j) x = Tm i j := by
  have hp := add_pos (ex_pos i) (ex_pos j)
  --> hp : 0 < ex i + ex j
  have h (A B) : qm_slopes (ex i) A 0 (ex j) B 0 = qm_overlap (ex i) A 0 (ex j) B 0 * ((ex i * ex j * ps i j) * (2 - 4 * (ex i * ex j * ps i j) * (A-B)^2)) := by
    simp only [qm_slopes, qm_overlap, qm_product, ps]
    generalize rexp _ = e; generalize √_ = r
    --> e r : ℝ  ⊢ (long)
    simp [qm_expansion]; field_simp; /-> ⊢ 2 * ex i * ex j * e * (2 * ex i * ex j * (B - A) * (A - B) + (ex i + ex j)) * r = ex i * ex j * e * r * (2 * (ex i + ex j) - ex i * ex j * (A - B) ^ 2 * 4) -/ ring
  rw [Tm, ← Sm_eq]
  --> ⊢ … = (∫ (x : Space), gg i x * gg j x) * (ex i * ex j * ps i j) * (6 - 4 * (ex i * ex j * ps i j) * dd i j)
  simp only [gg_gto, gto_slopes hp, gto_overlap hp, Pi.zero_apply, h]
  --> ⊢ (∑ x, ∏ x_1, if x_1 = x then qm_overlap (ex i) ((ctr i).ofLp x_1) 0 (ex j) ((ctr j).ofLp x_1) 0 * (ex i * ex j * ps i j * (2 - 4 * (ex i * ex j * ps i j) * ((ctr i).ofLp x_1 - (ctr j).ofLp x_1) ^ 2)) else qm_overlap (ex i) ((ctr i).ofLp x_1) 0 (ex j) ((ctr j).ofLp x_1) 0) = (∏ x, qm_overlap (ex i) ((ctr i).ofLp x) 0 (ex j) ((ctr j).ofLp x) 0) * (ex i * ex j * ps i j) * …
  simp [Fin.sum_univ_three, Fin.prod_univ_three, dd, sum3, ctr]; ring

/-! finite algebra -/
abbrev Mt := ℕ → ℕ → ℝ
def mv (n : ℕ) (A : Mt) (x : ℕ → ℝ) (i : ℕ) : ℝ := ∑ j ∈ range n, A i j * x j
def bil (n m : ℕ) (A : Mt) (x y : ℕ → ℝ) : ℝ := ∑ i ∈ range n, ∑ j ∈ range m, x i * A i j * y j
def dt (n : ℕ) (x y : ℕ → ℝ) : ℝ := ∑ i ∈ range n, x i * y i
variable {n m a b : ℕ} {A B Y Z : Mt} {x y : ℕ → ℝ}
theorem bil_add : bil n m (fun i j => A i j + B i j) x y = bil n m A x y + bil n m B x y := by simp [bil, mul_add, add_mul, sum_add_distrib]
theorem bil_sub : bil n m (fun i j => A i j - B i j) x y = bil n m A x y - bil n m B x y := by simp [bil, mul_sub, sub_mul]
theorem bil_mul : bil n m (fun i j => s * A i j) x y = s * bil n m A x y := by simp only [bil, mul_sum]; /-> ⊢ ∑ x_1 ∈ range n, ∑ x_2 ∈ range m, x x_1 * (s * A x_1 x_2) * y x_2 = ∑ x_1 ∈ range n, ∑ i ∈ range m, s * (x x_1 * A x_1 i * y i) -/ sring
theorem bil_div : bil n m (fun i j => A i j / s) x y = bil n m A x y / s := by simp only [bil, sum_div]; /-> ⊢ ∑ x_1 ∈ range n, ∑ x_2 ∈ range m, x x_1 * (A x_1 x_2 / s) * y x_2 = ∑ x_1 ∈ range n, ∑ i ∈ range m, x x_1 * A x_1 i * y i / s -/ sring
theorem bil_tr : bil m n (fun i j => A j i) y x = bil n m A x y := by unfold bil; rw [sum_comm]; /-> ⊢ ∑ y_1 ∈ range n, ∑ x_1 ∈ range m, y x_1 * (fun i j => A j i) x_1 y_1 * x y_1 = ∑ i ∈ range n, ∑ j ∈ range m, x i * A i j * y j -/ sring
theorem bil_cg (h : ∀ i < n, ∀ j < m, A i j = B i j) : bil n m A x y = bil n m B x y :=
  scg fun i hi => scg fun j hj => by rw [h i hi j hj]
theorem bil_dt : bil n m A x y = dt n x (mv m A y) := by simp only [bil, dt, mv, mul_sum, mul_assoc]
theorem dt_comm : dt n x y = dt n y x := by simp only [dt, mul_comm]
theorem bil_diag (w : ℕ → ℝ) : bil n n (fun i j => if i = j then w i else 0) x y = ∑ i ∈ range n, x i * w i * y i := scg fun i hi => by simp [hi]
theorem mv_mm : mv m (fun i j => ∑ k ∈ range n, A i k * B k j) x = mv n A (mv m B x) := by
  ext i; simp only [mv, sum_mul, mul_sum]; rw [sum_comm]; /-> i : ℕ  ⊢ ∑ y ∈ range n, ∑ x_1 ∈ range m, A i y * B y x_1 * x x_1 = ∑ j ∈ range n, ∑ i_1 ∈ range m, A i j * (B j i_1 * x i_1) -/ sring
theorem bil_tm : bil a b (fun i j => ∑ k ∈ range n, Y k i * Z k j) x y = dt n (mv a Y x) (mv b Z y) := by
  rw [bil_dt, mv_mm, ← bil_dt, bil_tr, bil_dt, dt_comm]
def sw (n m : ℕ) (Y A Z : Mt) : Mt := fun i j => ∑ k ∈ range n, Y k i * ∑ l ∈ range m, A k l * Z l j
theorem bil_sw : bil a b (sw n m Y A Z) x y = bil n m A (mv a Y x) (mv b Z y) := by
  unfold sw; /-> ⊢ bil a b (fun i j => ∑ k ∈ range n, Y k i * ∑ l ∈ range m, A k l * Z l j) x y = bil n m A (mv a Y x) (mv b Z y) -/ rw [bil_tm, mv_mm, bil_dt]
theorem psd_bil (h : psd n A) (x) : 0 ≤ bil n n A x x := h x
def lc {X : Type*} (n : ℕ) (F : ℕ → X → ℝ) (x : ℕ → ℝ) (r : X) : ℝ := ∑ j ∈ range n, x j * F j r
theorem lc_lc {X : Type*} (F : ℕ → X → ℝ) : lc n (fun p => lc m F fun a => A a p) x = lc m F (mv n A x) := by
  ext r; simp only [lc, mv, sum_mul, mul_sum]; rw [sum_comm]; /-> r : X  ⊢ ∑ y ∈ range m, ∑ x_1 ∈ range n, x x_1 * (A y x_1 * F y r) = ∑ j ∈ range m, ∑ i ∈ range n, A j i * x i * F j r -/ sring
@[fun_prop] theorem lc_trial : Trial (lc n gg x) := by unfold lc; /-> ⊢ Trial fun r => ∑ j ∈ range n, x j * gg j r -/ fun_prop
@[fun_prop] theorem lc_diff : Differentiable ℝ (lc n gg x) := by unfold lc; /-> ⊢ Differentiable ℝ fun r => ∑ j ∈ range n, x j * gg j r -/ fun_prop
theorem pd_lc (v) : pd v (lc n gg x) = lc n (fun j => pd v (gg j)) x := by
  ext r; unfold lc; rw [pd_sum _ (fun _ _ => by fun_prop)]; /-> r : Space  ⊢ ∑ i ∈ range n, pd v (fun r => x i * gg i r) r = ∑ j ∈ range n, x j * (fun j => pd v (gg j)) j r -/ simp only [pd_const_mul]
theorem int_lc {X : Type*} [MeasureSpace X] {F : ℕ → X → ℝ} {f : X → ℝ} (h : ∀ i, Integrable fun r => F i r * f r) :
    ∫ r, lc n F x r * f r = dt n x fun i => ∫ r, F i r * f r := by
  simp only [lc, sum_mul, mul_assoc]; rw [integral_finsetSum _ fun i _ => (h i).const_mul _]; /-> ⊢ ∑ i ∈ range n, ∫ (a : X), x i * (F i a * f a) = dt n x fun i => ∫ (r : X), F i r * f r -/ simp only [integral_const_mul, dt]
theorem int_lc2 {X : Type*} [MeasureSpace X] {F G : ℕ → X → ℝ} (h : ∀ i j, Integrable fun r => F i r * G j r) :
    ∫ r, lc n F x r * lc m G y r = bil n m (fun i j => ∫ r, F i r * G j r) x y := integral_sum_mul_sum _ _ _ _ fun i _ j _ => h i j
theorem int_lc3 {X : Type*} [MeasureSpace X] {V : X → ℝ} {F G : ℕ → X → ℝ} (h : ∀ i j, Integrable fun r => V r * (F i r * G j r)) :
    ∫ r, V r * (lc n F x r * lc m G y r) = bil n m (fun i j => ∫ r, V r * (F i r * G j r)) x y := by
  simp only [← mul_assoc] at h ⊢
  --> h : ∀ (i j : ℕ), Integrable (fun r => V r * F i r * G j r) volume
  --> ⊢ ∫ (r : X), V r * lc n F x r * lc m G y r = bil n m (fun i j => ∫ (r : X), V r * F i r * G j r) x y
  rw [← int_lc2 h]; refine icg fun r => ?_; congr 1; simp only [lc, mul_sum]; /-> r : X  ⊢ ∑ i ∈ range n, V r * (x i * F i r) = ∑ x_1 ∈ range n, x x_1 * (V r * F x_1 r) -/ sring
def ov (f : Space → ℝ) (i : ℕ) : ℝ := ∫ r, gg i r * f r
theorem ov_lc : ov (lc n gg x) = mv n Sm x := by
  ext i; simp only [ov, mul_comm (gg i _)]; rw [int_lc (fun _ => by fun_prop), dt_comm]; simp only [mul_comm _ (gg i _), Sm_eq]; /-> i : ℕ  ⊢ dt n (fun i_1 => Sm i i_1) x = mv n Sm x i -/ rfl
theorem lc_ov {f} (hf : Rapid f) : ∫ r, lc n gg x r * f r = dt n x (ov f) := int_lc fun _ => by fun_prop

/-! symmetry -/
def Equi (A : Mt) : Prop := ∀ g < 8, ∀ i < L, ∀ j < L, A (pm g i) (pm g j) = A i j
def memo (A : Mt) : Mt := fun i j => if gs (pm (gs i j) i) (pm (gs i j) j) = 0 then A (pm (gs i j) i) (pm (gs i j) j) else 0
def Blk (o n : ℕ) : Prop := o + n ≤ NT ∧ ∀ g < 8, ∀ i < n, o ≤ pm g (o + i) ∧ pm g (o + i) < o + n
section
variable (H : Gs.Facts) {g i j : ℕ}
include H
theorem pmL (hg : g < 8) (hi : i < L) : pm g i < L := H.2.2.2.1 g hg i hi
theorem ltNT (hi : i < L) : i < NT := hi.trans_le H.1
theorem pmpm (hg : g < 8) (hi : i < NT) : pm g (pm g i) = i := (H.2.2.1 g hg i hi).2.1
theorem sum_pm {o} (h : Blk o n) (hg : g < 8) (F : ℕ → ℝ) : ∑ i ∈ range n, F (pm g (o + i)) = ∑ i ∈ range n, F (o + i) := by
  have h1 (i) (hi : i ∈ range n) := h.2 g hg i (mem_range.1 hi)
  --> h1 : ∀ i ∈ range n, o ≤ pm g (o + i) ∧ pm g (o + i) < o + n
  have h2 (i) (hi : i ∈ range n) : o + (pm g (o+i) - o) = pm g (o+i) := by have := h1 i hi; /-> this : o ≤ pm g (o + i) ∧ pm g (o + i) < o + n -/ omega
  have h3 (i) (hi : i ∈ range n) : pm g (o+i) - o ∈ range n := by have := h1 i hi; simp; /-> this : o ≤ pm g (o + i) ∧ pm g (o + i) < o + n  ⊢ pm g (o + i) - o < n -/ omega
  have h4 (i) (hi : i ∈ range n) : pm g (o + (pm g (o+i) - o)) - o = i := by
    rw [h2 i hi, pmpm H hg (by have := h.1; simp at hi; omega)]; /-> ⊢ o + i - o = i -/ omega
  exact sum_nbij' (fun i => pm g (o+i) - o) (fun i => pm g (o+i) - o) h3 h3 h4 h4 fun i hi => by rw [h2 i hi]
theorem sum_pmL (hg : g < 8) (F : ℕ → ℝ) : ∑ i ∈ range L, F (pm g i) = ∑ i ∈ range L, F i := by
  simpa using sum_pm H (o := 0) (n := L) ⟨by simpa using H.1, fun g hg i hi => by simpa using pmL H hg hi⟩ hg F
theorem le_pm (hg : g < 8) (hi : i < NT) : Numerics.le (pm g i) = Numerics.le i := (H.2.2.1 g hg i hi).2.2.1
theorem ex_pm (hg : g < 8) (hi : i < NT) : ex (pm g i) = ex i := by simp only [ex, le_pm H hg hi]
theorem cc_pm (hg : g < 8) (hi : i < NT) {k} (hk : k < 3) : cc (pm g i) k = sgn g k * cc i k := by rw [cc, cc, (H.2.2.1 g hg i hi).2.2.2 k hk, mul_assoc]
theorem sq_pm (hg : g < 8) {k} (hk : k < 3) (a b : ℝ) : (sgn g k * a - sgn g k * b)^2 = (a-b)^2 := by
  linear_combination (a-b)^2 * H.2.1 g hg k hk
theorem dd_pm (hg : g < 8) (hi : i < NT) (hj : j < NT) : dd (pm g i) (pm g j) = dd i j :=
  scg fun k hk => by rw [cc_pm H hg hi hk, cc_pm H hg hj hk, sq_pm H hg hk]
theorem ps_pm (hg : g < 8) (hi : i < NT) (hj : j < NT) : ps (pm g i) (pm g j) = ps i j := by simp only [ps, ex_pm H, *]
theorem pc_pm (hg : g < 8) (hi : i < NT) (hj : j < NT) {k} (hk : k < 3) : pc (pm g i) (pm g j) k = sgn g k * pc i j k := by
  simp only [pc, ex_pm H, cc_pm H, *]; /-> ⊢ (ex i * (sgn g k * cc i k) + ex j * (sgn g k * cc j k)) / (ex i + ex j) = sgn g k * ((ex i * cc i k + ex j * cc j k) / (ex i + ex j)) -/ ring
theorem Sm_pm (hg : g < 8) (hi : i < NT) (hj : j < NT) : Sm (pm g i) (pm g j) = Sm i j := by simp only [Sm, ex_pm H, ps_pm H, dd_pm H, *]
theorem d4_pm (hg : g < 8) (hi : i < NT) (hj : j < NT) (ha : a < NT) (hb : b < NT) : d4 (pm g i) (pm g j) (pm g a) (pm g b) = d4 i j a b :=
  scg fun k hk => by rw [pc_pm H hg hi hj hk, pc_pm H hg ha hb hk, sq_pm H hg hk]
theorem memo_eq (h : Equi A) : ∀ i < L, ∀ j < L, memo A i j = A i j := fun i hi j hj => by
  --> ⊢ memo A i j = A i j
  have := H.2.2.2.2.1 i hi j hj
  --> this : gs i j < 8 ∧ gs (pm (gs i j) i) (pm (gs i j) j) = 0
  rw [memo, if_pos this.2, h _ this.1 i hi j hj]
theorem equi_memo (h : Equi A) : Equi (memo A) := fun g hg i hi j hj => by
  --> ⊢ memo A (pm g i) (pm g j) = memo A i j
  rw [memo_eq H h i hi j hj, memo_eq H h _ (pmL H hg hi) _ (pmL H hg hj), h g hg i hi j hj]
theorem equi_mm (h : Equi A) (h' : Equi B) : Equi fun i j => ∑ k ∈ range L, A i k * B k j := fun g hg i hi j hj => by
  --> ⊢ (fun i j => ∑ k ∈ range L, A i k * B k j) (pm g i) (pm g j) = (fun i j => ∑ k ∈ range L, A i k * B k j) i j
  beta_reduce; rw [← sum_pmL H hg]; /-> ⊢ ∑ i_1 ∈ range L, A (pm g i) (pm g i_1) * B (pm g i_1) (pm g j) = ∑ k ∈ range L, A i k * B k j -/ exact scg fun k hk => by rw [h g hg i hi k hk, h' g hg k hk j hj]
theorem bil_cj (hY : Equi Y) (hA : Equi A) (hZ : Equi Z) :
    bil L L (memo fun i j => ∑ k ∈ range L, Y k i * memo (fun i j => ∑ k ∈ range L, A i k * Z k j) k j) x y = bil L L A (mv L Y x) (mv L Z y) := by
  rw [← bil_sw]; refine bil_cg fun i hi j hj => ?_
  --> i : ℕ;  hi : i < L;  j : ℕ;  hj : j < L  ⊢ memo (fun i j => …) i j = sw L L Y A Z i j
  rw [memo_eq H (equi_mm H (A := fun i k => Y k i) (fun g hg i hi j hj => hY g hg j hj i hi) (equi_memo H (equi_mm H hA hZ))) i hi j hj]
  --> ⊢ ∑ k ∈ range L, Y k i * memo (fun i j => ∑ k ∈ range L, A i k * Z k j) k j = sw L L Y A Z i j
  exact scg fun k hk => by rw [memo_eq H (equi_mm H hA hZ) k hk j hj]
end
def rf (g : ℕ) (x : Space) : Space := .toLp 2 fun k => sgn g k * x k
theorem gg_rf (H : Gs.Facts) {g i} (hg : g < 8) (hi : i < NT) (x) : gg (pm g i) (rf g x) = gg i x := by
  simp [gg, nsq, ctr, rf, ex_pm H hg hi, cc_pm H hg hi, sq_pm H hg]
theorem int_rf (H : Gs.Facts) {g} (hg : g < 8) (F : Space → ℝ) : ∫ x, F (rf g x) = ∫ x, F x := by
  have h (k : Fin 3) : sgn g k ^ 2 = 1 := by rw [sq]; /-> ⊢ sgn g ↑k * sgn g ↑k = 1 -/ exact H.2.1 g hg k k.2
  let e : Space →ₗᵢ[ℝ] Space := ⟨⟨⟨rf g, fun x y => by ext; simp [rf, mul_add]⟩, fun c x => by ext; /-> c : ℝ;  x : Space;  i✝ : Fin 3  ⊢ ({ toFun := rf g, map_add' := ⋯ }.toFun (c • x)).ofLp i✝ = ((RingHom.id ℝ) c • { toFun := rf g, map_add' := ⋯ }.toFun x).ofLp i✝ -/ simp [rf, mul_left_comm]⟩,
    fun x => by simp [EuclideanSpace.norm_eq, rf, mul_pow, h]⟩
  exact (e.toLinearIsometryEquiv rfl).measurePreserving.integral_comp (e.toLinearIsometryEquiv rfl).toHomeomorph.measurableEmbedding F
end BH
end
end

-- Module Hm
section
noncomputable section
namespace BH
open QM Numerics Finset Real Filter Topology
def bb (n : ℕ) (μ d : ℝ) : ℝ := μ ^ (2*n+1) * boys n (μ^2 * d)
theorem bb_int (n μ d) : bb n μ d = ∫ t in (0:ℝ)..μ, t^(2*n) * exp (-t^2*d) := by
  have h := intervalIntegral.smul_integral_comp_mul_left (a := 0) (b := 1) (fun t => t^(2*n) * exp (-t ^ 2 * d)) μ
  --> h : μ • ∫ (x : ℝ) in 0..1, (μ * x) ^ (2 * n) * rexp (-(μ * x) ^ 2 * d) = ∫ (x : ℝ) in μ * 0..μ * 1, x ^ (2 * n) * rexp (-x ^ 2 * d)
  simp only [mul_zero, mul_one, smul_eq_mul] at h
  --> h : μ * … = ∫ (x : ℝ) in 0..μ, x ^ (2 * n) * rexp (-x ^ 2 * d)
  rw [← h, bb, boys, ← intervalIntegral.integral_const_mul, ← intervalIntegral.integral_const_mul]
  --> ⊢ ∫ (x : ℝ) in 0..1, μ ^ (2 * n + 1) * (x ^ (2 * n) * rexp (-(μ ^ 2 * d) * x ^ 2)) = ∫ (x : ℝ) in 0..1, μ * ((μ * x) ^ (2 * n) * rexp (-(μ * x) ^ 2 * d))
  congr 1; ext t; /-> t : ℝ  ⊢ μ ^ (2 * n + 1) * (t ^ (2 * n) * rexp (-(μ ^ 2 * d) * t ^ 2)) = μ * ((μ * t) ^ (2 * n) * rexp (-(μ * t) ^ 2 * d)) -/ ring_nf
theorem bb_der (n μ d) : HasDerivAt (bb n μ) (-bb (n+1) μ d) d :=
  (((Mesh.hasDerivAt_boys n (μ^2*d)).comp d ((hasDerivAt_id d).const_mul (μ^2))).const_mul (μ^(2*n+1))).congr_deriv (by unfold bb; /-> ⊢ μ ^ (2 * n + 1) * (-boys (n + 1) (μ ^ 2 * d) * (μ ^ 2 * 1)) = -(μ ^ (2 * (n + 1) + 1) * boys (n + 1) (μ ^ 2 * d)) -/ ring)
def bd (n : ℕ) (ν μ : ℝ) (P x : Space) : ℝ := bb n μ (‖x-P‖^2) - bb n ν (‖x-P‖^2)
variable {ν μ : ℝ}
theorem bd_le (h0 : 0 < ν) (h : ν ≤ μ) (n P) : ∃ C, ∀ x, |bd n ν μ P x| ≤ C * exp (-ν^2 * ‖x-P‖^2) := by
  refine ⟨μ^(2*n) * |μ-ν|, fun x => ?_⟩
  --> x : Space  ⊢ |bd n ν μ P x| ≤ μ ^ (2 * n) * |μ - ν| * rexp (-ν ^ 2 * ‖x - P‖ ^ 2)
  rw [bd, bb_int, bb_int, intervalIntegral.integral_interval_sub_left (Continuous.intervalIntegrable (by fun_prop) _ _) (Continuous.intervalIntegrable (by fun_prop) _ _), mul_right_comm, ← norm_eq_abs]
  --> ⊢ ‖∫ (x_1 : ℝ) in ν..μ, x_1 ^ (2 * n) * rexp (-x_1 ^ 2 * ‖x - P‖ ^ 2)‖ ≤ μ ^ (2 * n) * rexp (-ν ^ 2 * ‖x - P‖ ^ 2) * |μ - ν|
  refine intervalIntegral.norm_integral_le_of_norm_le_const fun t ht => ?_
  --> t : ℝ;  ht : t ∈ Set.uIoc ν μ
  --> ⊢ ‖t ^ (2 * n) * rexp (-t ^ 2 * ‖x - P‖ ^ 2)‖ ≤ μ ^ (2 * n) * rexp (-ν ^ 2 * ‖x - P‖ ^ 2)
  rw [Set.uIoc_of_le h] at ht; obtain ⟨h1, h2⟩ := ht
  --> h1 : ν < t;  h2 : t ≤ μ
  have := h0.trans h1
  --> this : 0 < t
  rw [norm_of_nonneg (by positivity)]; have := h0.trans_le h; /-> this : 0 < μ  ⊢ t ^ (2 * n) * rexp (-t ^ 2 * ‖x - P‖ ^ 2) ≤ μ ^ (2 * n) * rexp (-ν ^ 2 * ‖x - P‖ ^ 2) -/ gcongr
theorem bd_der (n P x) : HasFDerivAt (bd n ν μ P) ((-2 * bd (n+1) ν μ P x) • innerSL ℝ (x-P)) x := by
  refine (((bb_der n μ _).sub (bb_der n ν _)).comp_hasFDerivAt x (hasFDerivAt_sub_const P).norm_sq).congr_fderiv ?_
  --> ⊢ (-bb (n + 1) μ (‖x - P‖ ^ 2) - -bb (n + 1) ν (‖x - P‖ ^ 2)) • 2 • (innerSL ℝ) (x - P) ∘SL ContinuousLinearMap.id ℝ Space = (-2 * bd (n + 1) ν μ P x) • (innerSL ℝ) (x - P)
  ext v; simp [bd]; /-> v : Space  ⊢ (-bb (n + 1) μ (‖x - P‖ ^ 2) + bb (n + 1) ν (‖x - P‖ ^ 2)) * (2 * (inner ℝ x v - inner ℝ P v)) = -(2 * (bb (n + 1) μ (‖x - P‖ ^ 2) - bb (n + 1) ν (‖x - P‖ ^ 2)) * (inner ℝ x v - inner ℝ P v)) -/ ring
@[fun_prop] theorem bd_diff (n P) : Differentiable ℝ (bd n ν μ P) := fun x => (bd_der n P x).differentiableAt
theorem bd_pd (n P k) : pd (unit k) (bd n ν μ P) = fun x => -2 * ((x k - P k) * bd (n+1) ν μ P x) := by
  ext x; rw [pd, (bd_der n P x).fderiv]; simp [unit, EuclideanSpace.inner_single_right]; /-> x : Space  ⊢ 2 * bd (n + 1) ν μ P x * (x.ofLp k - P.ofLp k) = 2 * ((x.ofLp k - P.ofLp k) * bd (n + 1) ν μ P x) -/ ring
theorem bd_trial (h0 : 0 < ν) (h : ν ≤ μ) (n P) : Trial (bd n ν μ P) := by
  obtain ⟨C, hC⟩ := bd_le h0 h n P
  --> C : ℝ;  hC : ∀ (x : Space), |bd n ν μ P x| ≤ C * rexp (-ν ^ 2 * ‖x - P‖ ^ 2)
  obtain ⟨D, hD⟩ := bd_le h0 h (n+1) P
  --> D : ℝ;  hD : ∀ (x : Space), |bd (n + 1) ν μ P x| ≤ D * rexp (-ν ^ 2 * ‖x - P‖ ^ 2)
  have : Trial fun x : Space => (C + 2 * D * ‖x-P‖) * exp (-ν^2 * ‖x-P‖^2) := by fun_prop (disch := positivity)
  refine .of_fderiv (bd_diff n P) fun m => ?_
  --> m : ℕ  ⊢ ∃ C, ∀ (x : Space), (1 + ‖x‖) ^ m * (|bd n ν μ P x| + ‖fderiv ℝ (bd n ν μ P) x‖) ≤ C
  obtain ⟨K, hK⟩ := this.decay m
  --> K : ℝ
  --> hK : ∀ (x : Space), (1 + ‖x‖) ^ m * |(C + 2 * D * ‖x - P‖) * rexp (-ν ^ 2 * ‖x - P‖ ^ 2)| ≤ K ∧ (1 + ‖x‖) ^ m * ‖fderiv ℝ (fun x => (C + 2 * D * ‖x - P‖) * rexp (-ν ^ 2 * ‖x - P‖ ^ 2)) x‖ ≤ K
  refine ⟨K, fun x => le_trans ?_ (hK x).1⟩
  --> x : Space  ⊢ … ≤ (1 + ‖x‖) ^ m * |(C + 2 * D * ‖x - P‖) * rexp (-ν ^ 2 * ‖x - P‖ ^ 2)|
  gcongr; refine le_trans ?_ (le_abs_self _)
  --> ⊢ |bd n ν μ P x| + ‖fderiv ℝ (bd n ν μ P) x‖ ≤ (C + 2 * D * ‖x - P‖) * rexp (-ν ^ 2 * ‖x - P‖ ^ 2)
  rw [(bd_der n P x).fderiv, norm_smul, innerSL_apply_norm]; simp only [norm_mul, norm_neg, norm_eq_abs, abs_two]
  --> ⊢ |bd n ν μ P x| + 2 * |bd (n + 1) ν μ P x| * ‖x - P‖ ≤ (C + 2 * D * ‖x - P‖) * rexp (-ν ^ 2 * ‖x - P‖ ^ 2)
  nlinarith [hC x, mul_le_mul_of_nonneg_right (hD x) (norm_nonneg (x-P))]
def kin (f g : Space → ℝ) : ℝ := ∑ k, ∫ x, pd (unit k) f x * pd (unit k) g x
theorem kin_comm (f g) : kin f g = kin g f := by simp only [kin, mul_comm]
theorem kin_nn (f) : 0 ≤ kin f f := sum_nonneg fun _ _ => integral_nonneg fun _ => mul_self_nonneg _
theorem kin_self {f} (hf : Trial f) : ∫ x, gradSq f x = kin f f := by simp only [gradSq, kin, sq]; /-> ⊢ ∫ (x : Space), ∑ x_1, pd (unit x_1) f x * pd (unit x_1) f x = ∑ k, ∫ (x : Space), pd (unit k) f x * pd (unit k) f x -/ isplit
theorem kin_add {f g h} (hf : Trial f) (hg : Trial g) (hh : Trial h) (c : ℝ) : kin (fun x => f x + c * g x) h = kin f h + c * kin g h := by
  simp only [kin, mul_sum, ← sum_add_distrib]; refine sum_congr rfl fun k _ => ?_
  --> k : Fin 3;  x✝ : k ∈ univ
  --> ⊢ ∫ (x : Space), pd (unit k) (fun x => f x + c * g x) x * pd (unit k) h x = (∫ (x : Space), pd (unit k) f x * pd (unit k) h x) + c * ∫ (x : Space), pd (unit k) g x * pd (unit k) h x
  rw [← integral_const_mul, ← integral_add (by fun_prop) (by fun_prop)]
  --> ⊢ … = ∫ (a : Space), pd (unit k) f a * pd (unit k) h a + c * (pd (unit k) g a * pd (unit k) h a)
  apply integral_congr_ae
  --> ⊢ (fun a => pd (unit k) (fun x => f x + c * g x) a * pd (unit k) h a) =ᵐ[volume] fun a => …
  filter_upwards [hf.ae_differentiableAt, hg.ae_differentiableAt] with x a b
  --> x : Space;  a : DifferentiableAt ℝ f x;  b : DifferentiableAt ℝ g x
  --> ⊢ pd (unit k) (fun x => f x + c * g x) x * pd (unit k) h x = pd (unit k) f x * pd (unit k) h x + c * (pd (unit k) g x * pd (unit k) h x)
  rw [pd_add a (b.const_mul c), pd_const_mul]; /-> ⊢ (pd (unit k) f x + c * pd (unit k) g x) * pd (unit k) h x = … -/ ring
theorem kin_sq {f g} (hf : Trial f) (hg : Trial g) (c : ℝ) : kin (fun x => f x + c * g x) (fun x => f x + c * g x) = kin f f + 2 * c * kin g f + c^2 * kin g g := by
  rw [kin_add hf hg (by fun_prop), kin_comm f, kin_comm g, kin_add hf hg hf, kin_add hf hg hg, kin_comm f g]; /-> ⊢ kin f f + c * kin g f + c * (kin g f + c * kin g g) = kin f f + 2 * c * kin g f + c ^ 2 * kin g g -/ ring
theorem kin_sum {ι} (I : Finset ι) (c : ι → ℝ) {F : ι → Space → ℝ} {h} (hF : ∀ i, Trial (F i)) (hd : ∀ i, Differentiable ℝ (F i)) (hh : Trial h) :
    kin (fun x => ∑ i ∈ I, c i * F i x) h = ∑ i ∈ I, c i * kin (F i) h := by
  simp only [kin, pd_sum I (fun i _ => (hd i _).const_mul (c i)), pd_const_mul, sum_mul, mul_assoc, mul_sum]
  --> ⊢ ∑ x, ∫ (x_1 : Space), ∑ x_2 ∈ I, c x_2 * (pd (unit x) (F x_2) x_1 * pd (unit x) h x_1) = ∑ i ∈ I, ∑ i_1, c i * ∫ (x : Space), pd (unit i_1) (F i) x * pd (unit i_1) h x
  rw [sum_comm]; /-> ⊢ … = ∑ y, ∑ x ∈ I, c x * ∫ (x_1 : Space), pd (unit y) (F x) x_1 * pd (unit y) h x_1 -/ isplit
theorem bb_lap {s : ℝ} (hs : 0 < s) (P x : Space) : 6 * bb 1 (1/√s) (‖x-P‖^2) - 4 * ‖x-P‖^2 * bb 2 (1/√s) (‖x-P‖^2) = 2 * π * √π * cl s P x := by
  have h := boys_succ 1 ((1/√s)^2 * ‖x-P‖^2)
  --> h : (2 * ↑1 + 1) * boys 1 ((1 / √s) ^ 2 * ‖x - P‖ ^ 2) = 2 * ((1 / √s) ^ 2 * ‖x - P‖ ^ 2) * boys (1 + 1) ((1 / √s) ^ 2 * ‖x - P‖ ^ 2) + rexp (-((1 / √s) ^ 2 * ‖x - P‖ ^ 2))
  have : 2 * π * √π * cl s P x = 2 * (1/√s)^3 * exp (-((1/√s)^2 * ‖x-P‖^2)) := by
    rw [cl, sqrt_mul pi_pos.le, mul_pow, cube pi_pos.le, div_pow _ _ 2, sq_sqrt hs.le]; /-> ⊢ 2 * π * √π * ((π * √π * √s ^ 3)⁻¹ * rexp (-(1 / s) * ‖x - P‖ ^ 2)) = 2 * (1 / √s) ^ 3 * rexp (-(1 ^ 2 / s * ‖x - P‖ ^ 2)) -/ field_simp
  rw [this]; unfold bb; push_cast at h; /-> h : (2 * 1 + 1) * boys 1 ((1 / √s) ^ 2 * ‖x - P‖ ^ 2) = 2 * ((1 / √s) ^ 2 * ‖x - P‖ ^ 2) * boys 2 ((1 / √s) ^ 2 * ‖x - P‖ ^ 2) + …  ⊢ 6 * ((1 / √s) ^ (2 * 1 + 1) * boys 1 ((1 / √s) ^ 2 * ‖x - P‖ ^ 2)) - 4 * ‖x - P‖ ^ 2 * ((1 / √s) ^ (2 * 2 + 1) * boys 2 ((1 / √s) ^ 2 * ‖x - P‖ ^ 2)) = 2 * (1 / √s) ^ 3 * rexp (-((1 / √s) ^ 2 * ‖x - P‖ ^ 2)) -/ linear_combination 2 * (1/√s)^3 * h
theorem kin_bd {s t : ℝ} (hs : 0 < s) (h : s ≤ t) (P) {f} (hf : Trial f) :
    kin (bd 0 (1/√t) (1/√s) P) f = 2 * π * √π * ((∫ x, cl s P x * f x) - ∫ x, cl t P x * f x) := by
  have ht := hs.trans_le h
  --> ht : 0 < t
  have T (n) : Trial (bd n (1/√t) (1/√s) P) := bd_trial (by positivity) (by gcongr) n P
  have := cl_trial (P := P) hs; have := cl_trial (P := P) ht
  --> this✝ : Trial (cl s P);  this : Trial (cl t P)
  have e (k : Fin 3) : ∫ x, pd (unit k) (bd 0 (1/√t) (1/√s) P) x * pd (unit k) f x = ∫ x, (2 * bd 1 (1/√t) (1/√s) P x - 4 * (x k - P k)^2 * bd 2 (1/√t) (1/√s) P x) * f x := by
    rw [by_parts (by rw [bd_pd]; fun_prop) hf, ← integral_neg, bd_pd]; refine icg fun x => ?_
    --> x : Space
    --> ⊢ -(pd (unit k) (fun x => -2 * ((x.ofLp k - P.ofLp k) * bd (0 + 1) (1 / √t) (1 / √s) P x)) x * f x) = …
    rw [pd_const_mul, pd_mul (by fun_prop) (by fun_prop), pd_sub (by fun_prop) (by fun_prop), pd_coord, bd_pd, pd_const, if_pos rfl]; /-> ⊢ -(-2 * ((1 - 0) * bd (0 + 1) (1 / √t) (1 / √s) P x + (x.ofLp k - P.ofLp k) * (fun x => -2 * ((x.ofLp k - P.ofLp k) * bd (0 + 1 + 1) (1 / √t) (1 / √s) P x)) x) * f x) = … -/ ring
  simp only [kin, e]
  --> ⊢ ∑ x, ∫ (x_1 : Space), (2 * bd 1 (1 / √t) (1 / √s) P x_1 - 4 * (x_1.ofLp x - P.ofLp x) ^ 2 * bd 2 (1 / √t) (1 / √s) P x_1) * f x_1 = …
  rw [← integral_finsetSum _ (fun _ _ => by fun_prop), ← integral_sub (by fun_prop) (by fun_prop), ← integral_const_mul]
  --> ⊢ ∫ (a : Space), ∑ i, (2 * bd 1 (1 / √t) (1 / √s) P a - 4 * (a.ofLp i - P.ofLp i) ^ 2 * bd 2 (1 / √t) (1 / √s) P a) * f a = ∫ (a : Space), 2 * π * √π * (cl s P a * f a - cl t P a * f a)
  refine icg fun x => ?_
  --> x : Space
  --> ⊢ ∑ i, (2 * bd 1 (1 / √t) (1 / √s) P x - 4 * (x.ofLp i - P.ofLp i) ^ 2 * bd 2 (1 / √t) (1 / √s) P x) * f x = 2 * π * √π * (cl s P x * f x - cl t P x * f x)
  simp only [Fin.sum_univ_three, bd]
  linear_combination f x * (bb_lap hs P x - bb_lap ht P x + 4 * (bb 2 (1/√s) (‖x-P‖^2) - bb 2 (1/√t) (‖x-P‖^2)) * nsq x P)
theorem cl_bd {s t u : ℝ} (hs : 0 < s) (ht : 0 < t) (hu : 0 < u) (P Q) : ∫ x, cl u Q x * bd 0 (1/√t) (1/√s) P x =
    √π / 2 * (softCoulomb (1/√(s+u)) ‖Q-P‖ - softCoulomb (1/√(t+u)) ‖Q-P‖) := by
  have := cl_trial (P := Q) hu
  --> this : Trial (cl u Q)
  have w (s : ℝ) : Slow fun x : Space => softCoulomb (1/√s) ‖x-P‖ := .of_bounded (by fun_prop) _ fun _ => abs_softCoulomb_le (by positivity) _
  have w' (s : ℝ) : Integrable fun x => softCoulomb (1/√s) ‖x-P‖ * cl u Q x := by have := w s; generalize h : (fun x : Space => softCoulomb (1/√s) ‖x-P‖) = F at this; simp only [congrFun h]; /-> F : Space → ℝ;  h : (fun x => softCoulomb (1 / √s) ‖x - P‖) = F;  this : Slow F  ⊢ Integrable (fun x => F x * cl u Q x) volume -/ fun_prop
  rw [← cl_soft hu hs, ← cl_soft hu ht, ← integral_sub (w' _) (w' _), ← integral_const_mul]
  --> ⊢ … = ∫ (a : Space), √π / 2 * (softCoulomb (1 / √s) ‖a - P‖ * cl u Q a - softCoulomb (1 / √t) ‖a - P‖ * cl u Q a)
  refine icg fun x => ?_
  --> x : Space
  --> ⊢ … = √π / 2 * (softCoulomb (1 / √s) ‖x - P‖ * cl u Q x - softCoulomb (1 / √t) ‖x - P‖ * cl u Q x)
  simp only [bd, bb, softCoulomb_eq_boys]; generalize 1/√s = a; generalize 1/√t = b; simp; /-> a b : ℝ  ⊢ cl u Q x * (a * boys 0 (a ^ 2 * ‖x - P‖ ^ 2) - b * boys 0 (b ^ 2 * ‖x - P‖ ^ 2)) = √π / 2 * (2 * a / √π * boys 0 (a ^ 2 * ‖x - P‖ ^ 2) * cl u Q x - 2 * b / √π * boys 0 (b ^ 2 * ‖x - P‖ ^ 2) * cl u Q x) -/ field_simp
theorem hm {ι} (I : Finset ι) (c s : ι → ℝ) (P : ι → Space) (hs : ∀ i, 0 < s i) {f} (hf : Trial f) :
    2 * ∑ i ∈ I, c i * ∫ x, cl (s i) (P i) x * f x ≤ kin f f + (∑ i ∈ I, c i * ∑ j ∈ I, c j * cof (s i + s j) (‖P i - P j‖^2)) / (4*π) := by
  have l1 {g : ℝ → ℝ} (hg : Tendsto g atTop atTop) (r) : Tendsto (fun t => softCoulomb (1/√(g t)) r) atTop (𝓝 0) := by
    refine squeeze_zero_norm (fun t => abs_softCoulomb_le (by positivity) r) ?_
    --> ⊢ Tendsto (fun t => 2 * (1 / √(g t)) / √π) atTop (𝓝 0)
    simpa using (((tendsto_sqrt_atTop.comp hg).inv_tendsto_atTop).const_mul 2).div_const √π
  have l2 (P) : Tendsto (fun t => ∫ x, cl t P x * f x) atTop (𝓝 0) := by
    refine squeeze_zero_norm' (a := fun t => (√(π*t)^3)⁻¹ * ∫ x, ‖f x‖) ?_ ?_
    --> ⊢ ∀ᶠ (n : ℝ) in atTop, ‖∫ (x : Space), cl n P x * f x‖ ≤ (√(π * n) ^ 3)⁻¹ * ∫ (x : Space), ‖f x‖
    · filter_upwards [eventually_gt_atTop 0] with t ht
      --> t : ℝ;  ht : 0 < t  ⊢ ‖∫ (x : Space), cl t P x * f x‖ ≤ (√(π * t) ^ 3)⁻¹ * ∫ (x : Space), ‖f x‖
      rw [← integral_const_mul]
      --> ⊢ ‖∫ (x : Space), cl t P x * f x‖ ≤ ∫ (a : Space), (√(π * t) ^ 3)⁻¹ * ‖f a‖
      refine norm_integral_le_of_norm_le (((by fun_prop : Integrable f).norm).const_mul _) (.of_forall fun x => ?_)
      --> x : Space  ⊢ ‖cl t P x * f x‖ ≤ (√(π * t) ^ 3)⁻¹ * ‖f x‖
      rw [norm_mul]; gcongr; rw [cl, norm_of_nonneg (by positivity)]
      --> ⊢ (√(π * t) ^ 3)⁻¹ * rexp (-(1 / t) * ‖x - P‖ ^ 2) ≤ (√(π * t) ^ 3)⁻¹
      exact mul_le_of_le_one_right (by positivity) (exp_le_one_iff.2 (by rw [neg_mul, neg_nonpos]; /-> ⊢ 0 ≤ 1 / t * ‖x - P‖ ^ 2 -/ positivity))
    --> ⊢ Tendsto (fun t => (√(π * t) ^ 3)⁻¹ * ∫ (x : Space), ‖f x‖) atTop (𝓝 0)
    · simpa only [zero_mul] using ((tendsto_inv_atTop_zero.comp ((tendsto_pow_atTop (n := 3) (by simp)).comp (tendsto_sqrt_atTop.comp (tendsto_id.const_mul_atTop pi_pos)))).mul_const (∫ x, ‖f x‖)).congr (f₂ := fun t => (√(π*t)^3)⁻¹ * ∫ x, ‖f x‖) fun _ => rfl
  have A := (tendsto_finsetSum I fun i _ => ((l2 (P i)).const_sub (∫ x, cl (s i) (P i) x * f x)).const_mul (c i)).const_mul 2
  --> A : Tendsto (fun x => 2 * ∑ c_1 ∈ I, c c_1 * ((∫ (x : Space), cl (s c_1) (P c_1) x * f x) - ∫ (x_1 : Space), cl x (P c_1) x_1 * f x_1)) atTop (𝓝 (2 * ∑ c_1 ∈ I, c c_1 * ((∫ (x : Space), cl (s c_1) (P c_1) x * f x) - 0)))
  have B := ((tendsto_finsetSum I fun i _ => (tendsto_finsetSum I fun j _ =>
    (((l1 (tendsto_atTop_add_const_right _ (s j) tendsto_id) ‖P j - P i‖).const_sub (softCoulomb (1/√(s i + s j)) ‖P j - P i‖)).sub
    ((l1 (tendsto_atTop_add_const_left _ (s i) tendsto_id) ‖P j - P i‖).sub (l1 (tendsto_id.atTop_add_atTop tendsto_id) ‖P j - P i‖))).const_mul (c j)).const_mul (c i)).div_const (4*π)).const_add (kin f f)
  simp only [sub_zero, id] at A B
  --> A : Tendsto … atTop (𝓝 (2 * ∑ x ∈ I, c x * ∫ (x_1 : Space), cl (s x) (P x) x_1 * f x_1))
  --> B : Tendsto (fun x => kin f f + (∑ x_1 ∈ I, c x_1 * ∑ x_2 ∈ I, c x_2 * (softCoulomb (1 / √(s x_1 + s x_2)) ‖P x_2 - P x_1‖ - softCoulomb (1 / √(x + s x_2)) ‖P x_2 - P x_1‖ - (softCoulomb (1 / √(s x_1 + x)) ‖P x_2 - P x_1‖ - softCoulomb (1 / √(x + x)) ‖P x_2 - P x_1‖))) / (4 * π)) atTop (𝓝 (kin f f + (∑ x ∈ I, c x * ∑ x_1 ∈ I, c x_1 * softCoulomb (1 / √(s x + s x_1)) ‖P x_1 - P x‖) / (4 * π)))
  refine (le_of_tendsto_of_tendsto A B ?_).trans_eq ?_
  swap
  --> ⊢ kin f f + (∑ x ∈ I, c x * ∑ x_1 ∈ I, c x_1 * softCoulomb (1 / √(s x + s x_1)) ‖P x_1 - P x‖) / (4 * π) = …
  · simp only [cof_eq (add_pos (hs _) (hs _)) (norm_nonneg _), norm_sub_rev]
  --> ⊢ (fun x => 2 * ∑ c_1 ∈ I, c c_1 * ((∫ (x : Space), cl (s c_1) (P c_1) x * f x) - ∫ (x_1 : Space), cl x (P c_1) x_1 * f x_1)) ≤ᶠ[atTop] fun x => kin f f + (∑ x_1 ∈ I, c x_1 * ∑ x_2 ∈ I, c x_2 * (softCoulomb (1 / √(s x_1 + s x_2)) ‖P x_2 - P x_1‖ - softCoulomb (1 / √(x + s x_2)) ‖P x_2 - P x_1‖ - (softCoulomb (1 / √(s x_1 + x)) ‖P x_2 - P x_1‖ - softCoulomb (1 / √(x + x)) ‖P x_2 - P x_1‖))) / (4 * π)
  filter_upwards [eventually_gt_atTop 0, (eventually_all_finset I).2 fun i _ => eventually_ge_atTop (s i)] with t ht hI
  --> t : ℝ;  ht : 0 < t;  hI : ∀ i ∈ I, s i ≤ t
  --> ⊢ 2 * ∑ c_1 ∈ I, c c_1 * (… - ∫ (x : Space), cl t (P c_1) x * f x) ≤ kin f f + (∑ x ∈ I, c x * ∑ x_1 ∈ I, c x_1 * (softCoulomb (1 / √(s x + s x_1)) ‖P x_1 - P x‖ - softCoulomb (1 / √(t + s x_1)) ‖P x_1 - P x‖ - (softCoulomb (1 / √(s x + t)) ‖P x_1 - P x‖ - softCoulomb (1 / √(t + t)) ‖P x_1 - P x‖))) / (4 * π)
  simp only [← sum_coe_sort I]
  --> ⊢ 2 * ∑ i, c ↑i * ((∫ (x : Space), cl (s ↑i) (P ↑i) x * f x) - ∫ (x : Space), cl t (P ↑i) x * f x) ≤ kin f f + (∑ i, c ↑i * ∑ i_1, c ↑i_1 * (softCoulomb (1 / √(s ↑i + s ↑i_1)) ‖P ↑i_1 - P ↑i‖ - softCoulomb (1 / √(t + s ↑i_1)) ‖P ↑i_1 - P ↑i‖ - (softCoulomb (1 / √(s ↑i + t)) ‖P ↑i_1 - P ↑i‖ - softCoulomb (1 / √(t + t)) ‖P ↑i_1 - P ↑i‖))) / (4 * π)
  let F (i : I) := bd 0 (1/√t) (1/√(s i)) (P i)
  have T (i) : Trial (F i) := bd_trial (by positivity) (by have := hs i; have := hI i i.2; gcongr) 0 _
  have hΦ : Trial fun x => ∑ i : I, c i * F i x := by fun_prop
  have K {g} (hg : Trial g) : kin (fun x => ∑ i : I, c i * F i x) g = 2*π*√π * ∑ i : I, c i * ((∫ x, cl (s i) (P i) x * g x) - ∫ x, cl t (P i) x * g x) := by
    rw [kin_sum _ _ T (fun _ => bd_diff _ _) hg, mul_sum]
    --> ⊢ ∑ i, c ↑i * kin (F i) g = ∑ i, 2 * π * √π * (c ↑i * …)
    exact sum_congr rfl fun i _ => by rw [kin_bd (hs i) (hI i i.2) _ hg]; /-> i : ↥I;  x✝ : i ∈ univ  ⊢ c ↑i * (2 * π * √π * …) = 2 * π * √π * (c ↑i * ((∫ (x : Space), cl (s ↑i) (P ↑i) x * g x) - ∫ (x : Space), cl t (P ↑i) x * g x)) -/ ring
  have := (kin_nn _).trans_eq (kin_sq hf hΦ (-(1/(2*π*√π))))
  --> this : 0 ≤ kin f f + 2 * -(1 / (2 * π * √π)) * kin (fun x => ∑ i, c ↑i * F i x) f + (-(1 / (2 * π * √π))) ^ 2 * kin (fun x => ∑ i, c ↑i * F i x) fun x => ∑ i, c ↑i * F i x
  rw [K hf, kin_sum _ _ T (fun _ => bd_diff _ _) hΦ] at this
  --> this : 0 ≤ kin f f + 2 * -(1 / (2 * π * √π)) * (2 * π * √π * ∑ i, c ↑i * ((∫ (x : Space), cl (s ↑i) (P ↑i) x * f x) - ∫ (x : Space), cl t (P ↑i) x * f x)) + (-(1 / (2 * π * √π))) ^ 2 * ∑ i, c ↑i * kin (F i) fun x => ∑ i, c ↑i * F i x
  simp only [kin_comm (F _), K (T _)] at this
  --> this : 0 ≤ … + (-(1 / (2 * π * √π))) ^ 2 * ∑ x, c ↑x * (2 * π * √π * ∑ i, c ↑i * ((∫ (x_1 : Space), cl (s ↑i) (P ↑i) x_1 * F x x_1) - ∫ (x_1 : Space), cl t (P ↑i) x_1 * F x x_1))
  simp only [F, cl_bd (hs _) ht (hs _), cl_bd (hs _) ht ht, ← mul_sub, mul_left_comm (c _) (√π/2), mul_left_comm (c _) (2*π*√π), ← mul_sum] at this
  --> this : 0 ≤ … + (-(1 / (2 * π * √π))) ^ 2 * (2 * π * √π * (√π / 2 * ∑ i, c ↑i * ∑ i_1, c ↑i_1 * (softCoulomb (1 / √(s ↑i + s ↑i_1)) ‖P ↑i_1 - P ↑i‖ - softCoulomb (1 / √(t + s ↑i_1)) ‖P ↑i_1 - P ↑i‖ - (softCoulomb (1 / √(s ↑i + t)) ‖P ↑i_1 - P ↑i‖ - softCoulomb (1 / √(t + t)) ‖P ↑i_1 - P ↑i‖))))
  have e (k a b : ℝ) : k + 2 * -(1/(2*π*√π)) * (2*π*√π*a) + (-(1/(2*π*√π)))^2 * (2*π*√π*(√π/2*b)) = k - 2*a + b/(4*π) := by field_simp; /-> ⊢ (2 ^ 2 * π * (k + -(2 * a)) + b) * 4 = 2 ^ 2 * (π * (k - 2 * a) * 4 + b) -/ ring
  rw [e] at this; /-> this : 0 ≤ kin f f - 2 * … + (∑ i, …) / (4 * π) -/ linarith
end BH
end
end

-- Module Cell
def Cell.Facts : Prop :=
  (∀ «g» : ℕ, «g» < (8 : ℕ) → (((Numerics.«sgn» «g» (0 : ℕ)) = (if ((«g» % (2 : ℕ)) = (0 : ℕ)) then (1 : ℝ) else (-(1 : ℝ)))) ∧ (((Numerics.«sgn» «g» (1 : ℕ)) = (if (((«g» / (2 : ℕ)) % (2 : ℕ)) = (0 : ℕ)) then (1 : ℝ) else (-(1 : ℝ)))) ∧ ((Numerics.«sgn» «g» (2 : ℕ)) = (if … (the rest restates the numerics in Lean)
section
noncomputable section
namespace BH
open QM Numerics Finset Real
def FF (w : ℕ) (x : Space) := kc w + ∑ j ∈ range L, co w j * gg j x
theorem cterm {c a h q s t d : ℝ} (ha : 0 < a) (ht : |t| ≤ s) (d0 : 0 ≤ d) (d1 : d ≤ 3*h*h) (hn : -a*q+t-a*d ≤ 0) :
    cbs c a h q s (cwt c a h q s) + cwt c a h q s * t ≤ c * exp (-a*q+t-a*d) := by
  have := abs_le.1 ht; have ad := mul_nonneg ha.le d0
  --> this : -s ≤ t ∧ t ≤ s;  ad : 0 ≤ a * d
  unfold cbs cwt; split_ifs with hc hs hs h1 h2
  --> hc : 0 ≤ c;  hs : 1 < s  ⊢ 0 + 0 * t ≤ c * rexp (-a * q + t - a * d)
  · simp only [zero_mul, add_zero]; /-> ⊢ 0 ≤ c * rexp (-a * q + t - a * d) -/ positivity
  --> hc : 0 ≤ c;  hs : ¬1 < s
  --> ⊢ c * rexp (-a * q) * (1 - 3 * a * h * h) + c * rexp (-a * q) * t ≤ c * rexp (-a * q + t - a * d)
  · rw [add_sub_assoc, exp_add]
    --> ⊢ c * rexp (-a * q) * (1 - 3 * a * h * h) + c * rexp (-a * q) * t ≤ c * (rexp (-a * q) * rexp (t - a * d))
    have : 1-3*a*h*h+t ≤ exp (t-a*d) := by nlinarith [add_one_le_exp (t-a*d)]
    nlinarith [mul_le_mul_of_nonneg_left this (mul_nonneg hc (exp_pos (-a*q)).le)]
  --> hc : ¬0 ≤ c;  hs : 1 < s;  h1 : 15 < a * q - s  ⊢ c * e15 + 0 * t ≤ c * rexp (-a * q + t - a * d)
  · rw [zero_mul, add_zero]; /-> ⊢ c * e15 ≤ c * rexp (-a * q + t - a * d) -/ exact mul_le_mul_of_nonpos_left (exp_le_exp.2 (by linarith)) (by linarith)
  --> hc : ¬0 ≤ c;  hs : 1 < s;  h1 : ¬15 < a * q - s;  h2 : 0 < a * q - s
  --> ⊢ c * rexp (s - a * q) + 0 * t ≤ c * rexp (-a * q + t - a * d)
  · rw [zero_mul, add_zero]; /-> ⊢ c * rexp (s - a * q) ≤ c * rexp (-a * q + t - a * d) -/ exact mul_le_mul_of_nonpos_left (exp_le_exp.2 (by linarith)) (by linarith)
  --> hc : ¬0 ≤ c;  hs : 1 < s;  h1 : ¬15 < a * q - s;  h2 : ¬0 < a * q - s
  --> ⊢ c + 0 * t ≤ c * rexp (-a * q + t - a * d)
  · nlinarith [exp_le_one_iff.2 hn]
  --> hc : ¬0 ≤ c;  hs : ¬1 < s
  --> ⊢ c * rexp (-a * q) * (1 + 3 * s * s / 4) + c * rexp (-a * q) * t ≤ c * rexp (-a * q + t - a * d)
  · have b := (abs_le.1 (Real.exp_bound (x := t) (by linarith) (n := 2) (by simp))).2
    --> b : rexp t - ∑ m ∈ range 2, t ^ m / ↑m.factorial ≤ |t| ^ 2 * (↑(Nat.succ 2) / (↑(Nat.factorial 2) * ↑2))
    norm_num [sum_range_succ] at b
    --> b : rexp t ≤ t ^ 2 * (3 / 4) + (1 + t)
    have : exp (t-a*d) ≤ 1+3*s*s/4+t := (exp_le_exp.2 (by linarith : t-a*d ≤ t)).trans (by nlinarith)
    rw [add_sub_assoc, exp_add]
    --> ⊢ c * rexp (-a * q) * (1 + 3 * s * s / 4) + c * rexp (-a * q) * t ≤ c * (rexp (-a * q) * rexp (t - a * d))
    nlinarith [mul_le_mul_of_nonpos_left this (mul_nonpos_of_nonpos_of_nonneg (not_le.1 hc).le (exp_pos (-a*q)).le)]
theorem clb_le {w h x y z} {r : Space} (h0 : |r 0 - x| ≤ h) (h1 : |r 1 - y| ≤ h) (h2 : |r 2 - z| ≤ h) : clb w h x y z ≤ FF w r := by
  unfold clb; extract_lets s q t u
  --> s q t u : ℕ → ℝ
  --> ⊢ kc w + ∑ j ∈ range L, cbs (co w j) (ex j) h (q j) (s j) (t j) - 2 * h * (|∑ j ∈ range L, u j * (x - cc j 0)| + |∑ j ∈ range L, u j * (y - cc j 1)| + |∑ j ∈ range L, u j * (z - cc j 2)|) ≤ FF w r
  have B (a b c : ℝ) : |a * (r 0 - x) + b * (r 1 - y) + c * (r 2 - z)| ≤ h * (|a|+|b|+|c|) :=
    (abs_add_three _ _ _).trans (by simp only [abs_mul]; /-> a b c : ℝ  ⊢ |a| * |r.ofLp 0 - x| + |b| * |r.ofLp 1 - y| + |c| * |r.ofLp 2 - z| ≤ h * (|a| + |b| + |c|) -/ nlinarith [abs_nonneg a, abs_nonneg b, abs_nonneg c])
  have T (j) : cbs (co w j) (ex j) h (q j) (s j) (t j) - 2 * (u j * (x - cc j 0) * (r 0 - x) + u j * (y - cc j 1) * (r 1 - y) + u j * (z - cc j 2) * (r 2 - z)) ≤ co w j * gg j r := by
    by_cases hc : co w j = 0
    --> hc : co w j = 0
    · simp [u, t, s, hc, cbs, cwt]
    --> hc : ¬co w j = 0
    have ha := ex_pos j
    --> ha : 0 < ex j
    have e : -ex j * q j + -2 * ex j * ((x - cc j 0) * (r 0 - x) + (y - cc j 1) * (r 1 - y) + (z - cc j 2) * (r 2 - z)) - ex j * ((r 0 - x)^2+(r 1 - y)^2+(r 2 - z)^2) = -ex j * ‖r - ctr j‖^2 := by
      simp [q, hc, nsq, ctr]; /-> ⊢ -(ex j * ((x - cc j 0) ^ 2 + (y - cc j 1) ^ 2 + (z - cc j 2) ^ 2)) + -(2 * ex j * …) - … = -(ex j * ((r.ofLp 0 - cc j 0) ^ 2 + (r.ofLp 1 - cc j 1) ^ 2 + (r.ofLp 2 - cc j 2) ^ 2)) -/ ring
    have := cterm (c := co w j) (h := h) (s := s j) ha ?_ ?_ ?_ (e.trans_le (by rw [neg_mul, neg_nonpos]; /-> ⊢ 0 ≤ ex j * ‖r - ctr j‖ ^ 2 -/ positivity))
    · rw [e] at this; simp only [u, t, gg]; linarith
    --> ⊢ |-2 * ex j * ((x - cc j 0) * (r.ofLp 0 - x) + (y - cc j 1) * (r.ofLp 1 - y) + (z - cc j 2) * (r.ofLp 2 - z))| ≤ s j
    · simp only [s, if_neg hc, abs_mul, abs_neg, abs_two, abs_of_pos ha]; /-> ⊢ 2 * ex j * |… + (z - cc j 2) * (r.ofLp 2 - z)| ≤ 2 * h * ex j * (|x - cc j 0| + |y - cc j 1| + |z - cc j 2|) -/ nlinarith [B (x - cc j 0) (y - cc j 1) (z - cc j 2)]
    --> ⊢ 0 ≤ (r.ofLp 0 - x) ^ 2 + (r.ofLp 1 - y) ^ 2 + (r.ofLp 2 - z) ^ 2
    · positivity
    --> ⊢ (r.ofLp 0 - x) ^ 2 + (r.ofLp 1 - y) ^ 2 + (r.ofLp 2 - z) ^ 2 ≤ 3 * h * h
    · rw [abs_le] at h0 h1 h2; /-> h0 : -h ≤ r.ofLp 0 - x ∧ r.ofLp 0 - x ≤ h;  h1 : -h ≤ r.ofLp 1 - y ∧ r.ofLp 1 - y ≤ h;  h2 : -h ≤ r.ofLp 2 - z ∧ r.ofLp 2 - z ≤ h -/ linarith [sq_le_sq' h0.1 h0.2, sq_le_sq' h1.1 h1.2, sq_le_sq' h2.1 h2.2]
  have := sum_le_sum (s := range L) fun j _ => T j
  --> this : ∑ i ∈ range L, (cbs (co w i) (ex i) h (q i) (s i) (t i) - 2 * (u i * (x - cc i 0) * (r.ofLp 0 - x) + u i * (y - cc i 1) * (r.ofLp 1 - y) + u i * (z - cc i 2) * (r.ofLp 2 - z))) ≤ ∑ i ∈ range L, co w i * gg i r
  simp only [sum_sub_distrib, ← mul_sum, sum_add_distrib, ← sum_mul] at this
  --> this : ∑ x ∈ range L, cbs (co w x) (ex x) h (q x) (s x) (t x) - 2 * ((∑ i ∈ range L, u i * (x - cc i 0)) * (r.ofLp 0 - x) + (∑ i ∈ range L, u i * (y - cc i 1)) * (r.ofLp 1 - y) + (∑ i ∈ range L, u i * (z - cc i 2)) * (r.ofLp 2 - z)) ≤ ∑ i ∈ range L, co w i * gg i r
  unfold FF
  --> ⊢ … ≤ kc w + ∑ j ∈ range L, co w j * gg j r
  linarith [(abs_le.1 (B (∑ j ∈ range L, u j * (x - cc j 0)) (∑ j ∈ range L, u j * (y - cc j 1)) (∑ j ∈ range L, u j * (z - cc j 2)))).2]
theorem bad_ok {w} {r : Space} (d) : ∀ h x y z, bad d w h x y z = 0 → |r 0 - x| ≤ h → |r 1 - y| ≤ h → |r 2 - z| ≤ h → 0 ≤ FF w r := by
  induction d using Nat.strong_induction_on with | _ d ih
  --> ih : ∀ m < d, ∀ (h x y z : ℝ), bad m w h x y z = 0 → |r.ofLp 0 - x| ≤ h → |r.ofLp 1 - y| ≤ h → |r.ofLp 2 - z| ≤ h → 0 ≤ FF w r
  intro h x y z hb h0 h1 h2
  --> h x y z : ℝ;  hb : bad d w h x y z = 0;  h0 : |r.ofLp 0 - x| ≤ h;  h1 : |r.ofLp 1 - y| ≤ h
  --> h2 : |r.ofLp 2 - z| ≤ h
  rw [bad] at hb; split_ifs at hb with p q
  --> p : 0 < clb w h x y z;  hb : 0 = 0
  · exact p.le.trans (clb_le h0 h1 h2)
  --> p : ¬0 < clb w h x y z;  q : ¬d = 0
  --> hb : ∑ a ∈ range 2, ∑ b ∈ range 2, ∑ c ∈ range 2, bad (d - 1) w (h / 2) (x - h / 2 + ↑a * h) (y - h / 2 + ↑b * h) (z - h / 2 + ↑c * h) = 0
  have S {r x : ℝ} (h0 : |r - x| ≤ h) : ∃ a ∈ range 2, |r - (x - h/2 + a*h)| ≤ h/2 := by
    simp only [abs_le] at *; rcases le_total r x with k | k
    --> ih : ∀ m < d, ∀ (h x y z : ℝ), bad m w h x y z = 0 → -h ≤ r✝.ofLp 0 - x ∧ r✝.ofLp 0 - x ≤ h → -h ≤ r✝.ofLp 1 - y ∧ r✝.ofLp 1 - y ≤ h → -h ≤ r✝.ofLp 2 - z ∧ r✝.ofLp 2 - z ≤ h → 0 ≤ FF w r✝
    --> h0✝ : -h ≤ r✝.ofLp 0 - x✝ ∧ r✝.ofLp 0 - x✝ ≤ h;  h1 : -h ≤ r✝.ofLp 1 - y ∧ r✝.ofLp 1 - y ≤ h
    --> h2 : -h ≤ r✝.ofLp 2 - z ∧ r✝.ofLp 2 - z ≤ h;  h0 : -h ≤ r - x ∧ r - x ≤ h;  k : r ≤ x
    --> ⊢ ∃ a ∈ range 2, -(h / 2) ≤ r - (x - h / 2 + ↑a * h) ∧ r - (x - h / 2 + ↑a * h) ≤ h / 2
    · exact ⟨0, by simp, by push_cast; /-> ⊢ -(h / 2) ≤ r - (x - h / 2 + 0 * h) ∧ r - (x - h / 2 + 0 * h) ≤ h / 2 -/ constructor <;> linarith⟩
    --> ih : ∀ m < d, ∀ (h x y z : ℝ), bad m w h x y z = 0 → -h ≤ r✝.ofLp 0 - x ∧ r✝.ofLp 0 - x ≤ h → -h ≤ r✝.ofLp 1 - y ∧ r✝.ofLp 1 - y ≤ h → -h ≤ r✝.ofLp 2 - z ∧ r✝.ofLp 2 - z ≤ h → 0 ≤ FF w r✝
    --> h0✝ : -h ≤ r✝.ofLp 0 - x✝ ∧ r✝.ofLp 0 - x✝ ≤ h;  h1 : -h ≤ r✝.ofLp 1 - y ∧ r✝.ofLp 1 - y ≤ h
    --> h2 : -h ≤ r✝.ofLp 2 - z ∧ r✝.ofLp 2 - z ≤ h;  h0 : -h ≤ r - x ∧ r - x ≤ h;  k : x ≤ r
    --> ⊢ ∃ a ∈ range 2, -(h / 2) ≤ r - (x - h / 2 + ↑a * h) ∧ r - (x - h / 2 + ↑a * h) ≤ h / 2
    · exact ⟨1, by simp, by push_cast; /-> ⊢ -(h / 2) ≤ r - (x - h / 2 + 1 * h) ∧ r - (x - h / 2 + 1 * h) ≤ h / 2 -/ constructor <;> linarith⟩
  obtain ⟨a, a1, a2⟩ := S h0; obtain ⟨b, b1, b2⟩ := S h1; obtain ⟨c, c1, c2⟩ := S h2
  --> a : ℕ;  a1 : a ∈ range 2;  a2 : |r.ofLp 0 - (x - h / 2 + ↑a * h)| ≤ h / 2;  b : ℕ;  b1 : b ∈ range 2
  --> b2 : |r.ofLp 1 - (y - h / 2 + ↑b * h)| ≤ h / 2;  c : ℕ;  c1 : c ∈ range 2
  --> c2 : |r.ofLp 2 - (z - h / 2 + ↑c * h)| ≤ h / 2
  simp only [sum_eq_zero_iff] at hb
  --> hb : ∀ i ∈ range 2, ∀ i_1 ∈ range 2, ∀ i_2 ∈ range 2, bad (d - 1) w (h / 2) (x - h / 2 + ↑i * h) (y - h / 2 + ↑i_1 * h) (z - h / 2 + ↑i_2 * h) = 0
  exact ih _ (by omega) _ _ _ _ (hb a a1 b b1 c c1) a2 b2 c2
theorem FF_nn (H : Gs.Facts) (C : Cell.Facts) {w} (hw : w < 2) (r) : 0 ≤ FF w r := by
  obtain ⟨c1, c2, c3, c4, -⟩ := C
  --> c1 : ∀ g < 8, (sgn g 0 = if g % 2 = 0 then 1 else -1) ∧ (sgn g 1 = if g / 2 % 2 = 0 then 1 else -1) ∧ sgn g 2 = if g / 4 = 0 then 1 else -1
  --> c2 : ∀ j < L, 0 ≤ ww j ∧ ∀ g < 8, ww (pm g j) = ww j ∧ cu (pm g j) = cu j
  --> c3 : ∀ n < 512, ∀ w < 2, bad 18 w 1 (2 * ↑(n % 8) + 1) (2 * ↑(n / 8 % 8) + 1) (2 * ↑(n / 64) + 1) = 0
  --> c4 : ∀ w < 2, ∀ k < 3, 0 ≤ kc w + ∑ j ∈ range L, min (co w j) 0 * rexp (-ex j * max (16 - cc j k) 0 ^ 2)
  obtain ⟨g, hg, h⟩ : ∃ g < 8, 0 ≤ rf g r 0 ∧ 0 ≤ rf g r 1 ∧ 0 ≤ rf g r 2 := by
    have : (if 0 ≤ r 0 then 0 else 1) + (if 0 ≤ r 1 then 0 else 2) + (if 0 ≤ r 2 then 0 else 4) < 8 := by split_ifs <;> omega
    refine ⟨_, this, ?_⟩
    --> ⊢ 0 ≤ (rf (((if 0 ≤ r.ofLp 0 then 0 else 1) + if 0 ≤ r.ofLp 1 then 0 else 2) + if 0 ≤ r.ofLp 2 then 0 else 4) r).ofLp 0 ∧ 0 ≤ (rf (((if 0 ≤ r.ofLp 0 then 0 else 1) + if 0 ≤ r.ofLp 1 then 0 else 2) + if 0 ≤ r.ofLp 2 then 0 else 4) r).ofLp 1 ∧ 0 ≤ (rf (((if 0 ≤ r.ofLp 0 then 0 else 1) + if 0 ≤ r.ofLp 1 then 0 else 2) + if 0 ≤ r.ofLp 2 then 0 else 4) r).ofLp 2
    obtain ⟨a, b, c⟩ := c1 _ this
    --> a : sgn (((if 0 ≤ r.ofLp 0 then 0 else 1) + if 0 ≤ r.ofLp 1 then 0 else 2) + if 0 ≤ r.ofLp 2 then 0 else 4) 0 = if (((if 0 ≤ r.ofLp 0 then 0 else 1) + if 0 ≤ r.ofLp 1 then 0 else 2) + if 0 ≤ r.ofLp 2 then 0 else 4) % 2 = 0 then 1 else -1
    --> b : sgn (((if 0 ≤ r.ofLp 0 then 0 else 1) + if 0 ≤ r.ofLp 1 then 0 else 2) + if 0 ≤ r.ofLp 2 then 0 else 4) 1 = if (((if 0 ≤ r.ofLp 0 then 0 else 1) + if 0 ≤ r.ofLp 1 then 0 else 2) + if 0 ≤ r.ofLp 2 then 0 else 4) / 2 % 2 = 0 then 1 else -1
    --> c : sgn (((if 0 ≤ r.ofLp 0 then 0 else 1) + if 0 ≤ r.ofLp 1 then 0 else 2) + if 0 ≤ r.ofLp 2 then 0 else 4) 2 = if (((if 0 ≤ r.ofLp 0 then 0 else 1) + if 0 ≤ r.ofLp 1 then 0 else 2) + if 0 ≤ r.ofLp 2 then 0 else 4) / 4 = 0 then 1 else -1
    simp only [rf, Fin.val_zero, Fin.val_one, Fin.val_two, a, b, c]
    --> ⊢ 0 ≤ (if … % 2 = 0 then 1 else -1) * r.ofLp 0 ∧ 0 ≤ (if … / 2 % 2 = 0 then 1 else -1) * r.ofLp 1 ∧ 0 ≤ (if … / 4 = 0 then 1 else -1) * r.ofLp 2
    by_cases a : 0 ≤ r 0 <;> by_cases b : 0 ≤ r 1 <;> by_cases c : 0 ≤ r 2 <;> simp [a, b, c] <;> grind
  have : FF w (rf g r) = FF w r := by
    unfold FF; rw [← sum_pmL H hg]; congr 1
    --> ⊢ ∑ i ∈ range L, co w (pm g i) * gg (pm g i) (rf g r) = ∑ j ∈ range L, co w j * gg j r
    exact scg fun j hj => by simp only [co, gg_rf H hg (ltNT H hj), ex_pm H hg (ltNT H hj), (c2 j hj).2 g hg]
  rw [← this]; generalize rf g r = x at h
  --> x : Space;  h : 0 ≤ x.ofLp 0 ∧ 0 ≤ x.ofLp 1 ∧ 0 ≤ x.ofLp 2  ⊢ 0 ≤ FF w x
  by_cases o : ∃ k, 16 ≤ x k
  --> o : ∃ k, 16 ≤ x.ofLp k
  · obtain ⟨k, hk⟩ := o
    --> k : Fin 3;  hk : 16 ≤ x.ofLp k
    refine (c4 w hw k k.2).trans ?_
    --> ⊢ kc w + ∑ j ∈ range L, min (co w j) 0 * rexp (-ex j * max (16 - cc j ↑k) 0 ^ 2) ≤ FF w x
    unfold FF; gcongr 2 with j
    --> j : ℕ;  a✝ : j ∈ range L
    --> ⊢ min (co w j) 0 * rexp (-ex j * max (16 - cc j ↑k) 0 ^ 2) ≤ co w j * gg j x
    have : gg j x ≤ exp (-ex j * max (16 - cc j k) 0 ^ 2) := by
      simp only [gg, neg_mul]; have := ex_pos j; gcongr
      --> this : 0 < ex j  ⊢ max (16 - cc j ↑k) 0 ≤ ‖x - ctr j‖
      refine max_le (le_trans ?_ ((le_abs_self _).trans (PiLp.norm_apply_le (x - ctr j) k))) (norm_nonneg _)
      --> ⊢ 16 - cc j ↑k ≤ (x - ctr j).ofLp k
      have : ctr j k = cc j k := by fin_cases k <;> rfl
      simp [this, hk]
    exact (mul_le_mul_of_nonpos_left this (min_le_right _ _)).trans (mul_le_mul_of_nonneg_right (min_le_left _ _) (exp_pos _).le)
  --> o : ¬∃ k, 16 ≤ x.ofLp k
  push Not at o
  --> o : ∀ (k : Fin 3), x.ofLp k < 16
  have S (k) (h : 0 ≤ x k) : ∃ a : ℕ, a < 8 ∧ |x k - (2 * a + 1)| ≤ 1 :=
    ⟨⌊x k / 2⌋₊, (Nat.floor_lt (by positivity)).2 (by push_cast; linarith [o k]), abs_le.2 ⟨by linarith [Nat.floor_le (a := x k / 2) (by positivity)], by linarith [Nat.lt_floor_add_one (x k / 2)]⟩⟩
  obtain ⟨a, a1, a2⟩ := S 0 h.1; obtain ⟨b, b1, b2⟩ := S 1 h.2.1; obtain ⟨c, c1, c2⟩ := S 2 h.2.2
  --> a : ℕ;  a1 : a < 8;  a2 : |x.ofLp 0 - (2 * ↑a + 1)| ≤ 1;  b : ℕ;  b1 : b < 8
  --> b2 : |x.ofLp 1 - (2 * ↑b + 1)| ≤ 1;  c : ℕ;  c1 : c < 8;  c2 : |x.ofLp 2 - (2 * ↑c + 1)| ≤ 1
  have := c3 (a+8*b+64*c) (by omega) w hw
  --> this : bad 18 w 1 (2 * ↑((a + 8 * b + 64 * c) % 8) + 1) (2 * ↑((a + 8 * b + 64 * c) / 8 % 8) + 1) (2 * ↑((a + 8 * b + 64 * c) / 64) + 1) = 0
  rw [show (a+8*b+64*c) % 8 = a by omega, show (a+8*b+64*c) / 8 % 8 = b by omega, show (a+8*b+64*c) / 64 = c by omega] at this
  --> this : bad 18 w 1 (2 * ↑a + 1) (2 * ↑b + 1) (2 * ↑c + 1) = 0
  exact bad_ok _ _ _ _ _ this a2 b2 c2
end BH
end
end

-- Module Base
def Base.Facts : Prop :=
  (((0 : ℝ) < Numerics.«cH») ∧ (((0 : ℝ) < Numerics.«eps») ∧ ((Numerics.«nP» + Numerics.«nU») ≤ Numerics.«L»))) ∧
  (∀ «g» : ℕ, «g» < (8 : ℕ) → (∀ «i» : ℕ, «i» < Numerics.«nU» → ((Numerics.«nP» ≤ (Numerics.«pm» «g» (Numerics.«nP» + «i»))) ∧ ((Numerics.«pm» «g» (Numerics.«nP» + «i»)) < (Numerics.«nP» + Numerics.«nU»))))) ∧
  (∀ «j» : ℕ, «j» < Numerics.«L» → (((Numerics.«nP» ≤ «j») ∧ («j» < (Numerics.«nP» + Numerics.«nU»))) ∨ ((Numerics.«cu» «j») = (0 : ℝ)))) ∧
  (∀ «g» : ℕ, «g» < (8 : ℕ) → (∀ «i» : ℕ, «i» < Numerics.«L» → (∀ «j» : ℕ, «j» < Numerics.«L» → ((Numerics.«Z1» (Numerics.«pm» «g» «i») (Numerics.«pm» «g» «j»)) = (Numerics.«Z1» «i» «j»))))) ∧
  (∀ «g» : ℕ, «g» < (8 : ℕ) → (∀ «i» : ℕ, «i» < Numerics.«L» → (∀ «j» : ℕ, «j» < Numerics.«L» → ((Numerics.«Z2» (Numerics.«pm» «g» «i») (Numerics.«pm» «g» «j»)) = (Numerics.«Z2» «i» «j»))))) ∧
  True
section
noncomputable section
namespace BH
open QM Numerics Finset Real
variable {f g : Space → ℝ}
theorem ch_pos (j) : 0 < ch j := by have := ex_pos j; unfold ch; /-> this : 0 < ex j  ⊢ 0 < √(π * (1 / ex j)) ^ 3 -/ positivity
theorem iex_pos (j) : 0 < 1 / ex j := one_div_pos.2 (ex_pos j)
theorem gg_cl (j x) : gg j x = ch j * cl (1 / ex j) (ctr j) x := by
  rw [cl, one_div_one_div]; /-> ⊢ gg j x = ch j * ((√(π * (1 / ex j)) ^ 3)⁻¹ * rexp (-ex j * ‖x - ctr j‖ ^ 2)) -/ exact (mul_inv_cancel_left₀ (ch_pos j).ne' _).symm
theorem poinc (hf : Trial f) (j) : 2 * ex j * (∫ x, gg j x * f x ^ 2) - 2 * ex j / ch j * ov f j ^ 2 ≤ ∫ x, gg j x * gradSq f x := by
  have ha := ex_pos j
  --> ha : 0 < ex j
  have := gaussian_poincare ha (ctr j) 1 hf
  --> this : (2 * ex j * ↑1 * ∫ (x : Space), rexp (-ex j * ‖x - ctr j‖ ^ 2) * f x ^ 2) - ∑ m ∈ shellsBelow 1, 2 * ex j * (↑1 - ↑(m 0) - ↑(m 1) - ↑(m 2)) * (∫ (x : Space), oscillatorState (fun x => ex j) (ctr j) m x * rexp (-(ex j / 2) * ‖x - ctr j‖ ^ 2) * f x) ^ 2 ≤ ∫ (x : Space), rexp (-ex j * ‖x - ctr j‖ ^ 2) * gradSq f x
  have e (x) : oscillatorState (fun _ => ex j) (ctr j) ![0,0,0] x * exp (-(ex j / 2) * ‖x - ctr j‖^2) = √√(ex j/π)^3 * gg j x := by
    rw [show (![0,0,0] : Fin 3 → ℕ) = 0 by decide]
    --> ⊢ oscillatorState (fun x => ex j) (ctr j) 0 x * rexp (-(ex j / 2) * ‖x - ctr j‖ ^ 2) = √√(ex j / π) ^ 3 * gg j x
    simp only [oscillatorState, oscillatorMode, Pi.zero_apply, Nat.factorial_zero, Nat.cast_one, div_one, Polynomial.hermite_zero, map_one, mul_one]
    --> ⊢ (∏ k, √√(ex j / π) * rexp (-(ex j / 2) * (x.ofLp k - (ctr j).ofLp k) ^ 2)) * … = √√(ex j / π) ^ 3 * gg j x
    rw [prod_mul_distrib, ← exp_sum, mul_assoc, ← exp_add, prod_const, gg]; congr 2; rw [nsq, Fin.sum_univ_three]; /-> ⊢ -(ex j / 2) * (x.ofLp 0 - (ctr j).ofLp 0) ^ 2 + -(ex j / 2) * (x.ofLp 1 - (ctr j).ofLp 1) ^ 2 + -(ex j / 2) * (x.ofLp 2 - (ctr j).ofLp 2) ^ 2 + -(ex j / 2) * ((x.ofLp 0 - (ctr j).ofLp 0) ^ 2 + (x.ofLp 1 - (ctr j).ofLp 1) ^ 2 + (x.ofLp 2 - (ctr j).ofLp 2) ^ 2) = -ex j * ((x.ofLp 0 - (ctr j).ofLp 0) ^ 2 + (x.ofLp 1 - (ctr j).ofLp 1) ^ 2 + (x.ofLp 2 - (ctr j).ofLp 2) ^ 2) -/ ring
  --> e : ∀ (x : Space), oscillatorState (fun x => ex j) (ctr j) ![0, 0, 0] x * rexp (-(ex j / 2) * ‖x - ctr j‖ ^ 2) = √√(ex j / π) ^ 3 * gg j x
  rw [sum_shellsBelow] at this; simp only [sum_range_one, Nat.sub_zero, e] at this
  --> this : … - 2 * ex j * (↑1 - ↑(![0, 0, 0] 0) - ↑(![0, 0, 0] 1) - ↑(![0, 0, 0] 2)) * (∫ (x : Space), √√(ex j / π) ^ 3 * gg j x * f x) ^ 2 ≤ …
  simp only [mul_assoc (_ ^ 3), integral_const_mul] at this
  --> this : … - … * (√√(ex j / π) ^ 3 * ∫ (a : Space), gg j a * f a) ^ 2 ≤ …
  rw [mul_pow, pow_right_comm, sq_sqrt (sqrt_nonneg _), ← inv_div, sqrt_inv, inv_pow] at this
  --> this : … - … * ((√(π / ex j) ^ 3)⁻¹ * (∫ (a : Space), gg j a * f a) ^ 2) ≤ …
  refine le_of_eq_of_le ?_ this
  --> ⊢ … = (2 * ex j * ↑1 * ∫ (x : Space), rexp (-ex j * ‖x - ctr j‖ ^ 2) * f x ^ 2) - 2 * ex j * (↑1 - ↑(![0, 0, 0] 0) - ↑(![0, 0, 0] 1) - ↑(![0, 0, 0] 2)) * ((√(π / ex j) ^ 3)⁻¹ * (∫ (a : Space), gg j a * f a) ^ 2)
  simp only [ch, mul_one_div]; simp [gg, ov]; /-> ⊢ 2 * ex j / √(π / ex j) ^ 3 * (∫ (r : Space), rexp (-(ex j * ‖r - ctr j‖ ^ 2)) * f r) ^ 2 = 2 * ex j * ((√(π / ex j) ^ 3)⁻¹ * (∫ (a : Space), rexp (-(ex j * ‖a - ctr j‖ ^ 2)) * f a) ^ 2) -/ ring
def UU : Space → ℝ := lc nU (fun u => gg (nP + u)) fun u => cu (nP + u)
@[fun_prop] theorem UU_trial : Trial UU := by unfold UU lc; /-> ⊢ Trial fun r => ∑ j ∈ range nU, (fun u => cu (nP + u)) j * (fun u => gg (nP + u)) j r -/ fun_prop
theorem UU_eq (B : Base.Facts) (x) : ∑ j ∈ range L, cu j * gg j x = UU x := by
  have := B.1.2.2
  --> this : nP + nU ≤ L
  rw [← sum_subset (s₁ := Ico nP (nP+nU)) (by intro j; simp; omega) (fun j a b => by rw [(B.2.2.1 j (mem_range.1 a)).resolve_left (by simpa using b), zero_mul]), sum_Ico_eq_sum_range]
  --> ⊢ ∑ k ∈ range (nP + nU - nP), cu (nP + k) * gg (nP + k) x = UU x
  simp [UU, lc]
theorem gradSq_nn (f x) : 0 ≤ gradSq f x := by unfold gradSq; positivity
theorem windows (H : Gs.Facts) (C : Cell.Facts) (B : Base.Facts) (hf : Trial f) :
    ∫ x, UU x * f x ^ 2 ≤ eta * kin f f + kap * (∫ x, f x ^ 2) + ∑ j ∈ range L, ov f j * wd j * ov f j := by
  have a : 0 ≤ ∫ x, FF 0 x * f x ^ 2 := integral_nonneg fun x => mul_nonneg (FF_nn H C (by simp) x) (sq_nonneg _)
  have b : 0 ≤ ∫ x, FF 1 x * gradSq f x := integral_nonneg fun x => mul_nonneg (FF_nn H C (by simp) x) (gradSq_nn _ _)
  simp only [FF, kc, co, ↓reduceIte, one_ne_zero, sub_mul, sum_sub_distrib, UU_eq B] at a b
  --> a : 0 ≤ ∫ (x : Space), (kap + (∑ x_1 ∈ range L, 2 * ex x_1 * ww x_1 * gg x_1 x - UU x)) * f x ^ 2
  --> b : 0 ≤ ∫ (x : Space), (eta + ∑ x_1 ∈ range L, -ww x_1 * gg x_1 x) * gradSq f x
  simp only [add_mul, sub_mul, sum_mul, mul_assoc] at a b
  --> a : 0 ≤ ∫ (x : Space), kap * f x ^ 2 + (∑ x_1 ∈ range L, 2 * (ex x_1 * (ww x_1 * (gg x_1 x * f x ^ 2))) - UU x * f x ^ 2)
  --> b : 0 ≤ ∫ (x : Space), eta * gradSq f x + ∑ x_1 ∈ range L, -ww x_1 * (gg x_1 x * gradSq f x)
  isplit at a b
  --> a : 0 ≤ (kap * ∫ (a : Space), f a ^ 2) + (∑ x ∈ range L, 2 * (ex x * (ww x * ∫ (a : Space), gg x a * f a ^ 2)) - ∫ (a : Space), UU a * f a ^ 2)
  --> b : 0 ≤ (eta * ∫ (a : Space), gradSq f a) + ∑ x ∈ range L, -ww x * ∫ (a : Space), gg x a * gradSq f a
  have c : ∑ j ∈ range L, (2 * (ex j * (ww j * ∫ x, gg j x * f x ^ 2)) + -ww j * ∫ x, gg j x * gradSq f x) ≤ ∑ j ∈ range L, ov f j * wd j * ov f j :=
    sum_le_sum fun j hj => by have := mul_le_mul_of_nonneg_left (poinc hf j) (C.2.1 j (mem_range.1 hj)).1; unfold wd; /-> j : ℕ;  hj : j ∈ range L;  this : ww j * ((2 * ex j * ∫ (x : Space), gg j x * f x ^ 2) - 2 * ex j / ch j * ov f j ^ 2) ≤ ww j * ∫ (x : Space), gg j x * gradSq f x  ⊢ 2 * (ex j * (ww j * ∫ (x : Space), gg j x * f x ^ 2)) + -ww j * ∫ (x : Space), gg j x * gradSq f x ≤ ov f j * (2 * ex j * ww j / ch j) * ov f j -/ linear_combination this
  rw [sum_add_distrib] at c; rw [kin_self hf] at b; /-> b : 0 ≤ eta * kin f f + ∑ x ∈ range L, -ww x * ∫ (a : Space), gg x a * gradSq f a;  c : ∑ x ∈ range L, 2 * (ex x * (ww x * ∫ (x_1 : Space), gg x x_1 * f x_1 ^ 2)) + ∑ x ∈ range L, -ww x * ∫ (x_1 : Space), gg x x_1 * gradSq f x_1 ≤ … -/ linarith
theorem d3_eq (a b c) : ‖pct a b - ctr c‖^2 = d3 a b c := by simp [nsq, d3, sum3, pct, ctr]
theorem Um_eq (i j) : ∫ x, UU x * (gg i x * gg j x) = Um i j := by
  rw [UU, int_lc (fun _ => by fun_prop)]; refine scg fun u _ => ?_
  --> u : ℕ;  x✝ : u < nU
  --> ⊢ (fun u => cu (nP + u)) u * (fun i_1 => ∫ (r : Space), gg (nP + i_1) r * (gg i r * gg j r)) u = cu (nP + u) * (Sm i j * gkf (ex (nP + u)) (ps i j) (d3 i j (nP + u)))
  beta_reduce; rw [gg_pot, ← d3_eq, ← cl_gauss (ps_pos _ _) (ex_pos _).le]; /-> ⊢ cu (nP + u) * (Sm i j * ∫ (x : Space), gg (nP + u) x * cl (ps i j) (pct i j) x) = cu (nP + u) * (Sm i j * ∫ (x : Space), rexp (-ex (nP + u) * ‖x - ctr (nP + u)‖ ^ 2) * cl (ps i j) (pct i j) x) -/ rfl
theorem RH_eq (x) : bil L L RH x x = bil L L RR x x := by
  have s (i j) : RR i j = RR j i := by
    simp only [RR, mul_sum]; rw [sum_comm]; refine scg fun u _ => scg fun v _ => ?_
    --> u : ℕ;  x✝¹ : u < nU;  v : ℕ;  x✝ : v < nU
    --> ⊢ wU i (nP + v) * (wU j (nP + u) * cof (ps i (nP + v) + ps j (nP + u)) (d4 i (nP + v) j (nP + u))) = wU j (nP + u) * (wU i (nP + v) * cof (ps j (nP + u) + ps i (nP + v)) (d4 j (nP + u) i (nP + v)))
    rw [← d4_eq, norm_sub_rev, d4_eq, add_comm (ps _ _)]; /-> ⊢ wU i (nP + v) * (wU j (nP + u) * …) = wU j (nP + u) * (wU i (nP + v) * cof (ps j (nP + u) + ps i (nP + v)) (d4 j (nP + u) i (nP + v))) -/ ring
  have : bil L L (fun i j => RH i j + RH j i) x x = bil L L (fun i j => 2 * RR i j) x x := bil_cg fun i _ j _ => by
    --> i : ℕ;  x✝¹ : i < L;  j : ℕ;  x✝ : j < L  ⊢ RH i j + RH j i = 2 * RR i j
    simp only [RH, s j i]; /-> ⊢ ((if le i < le j then 2 * RR i j else if le i = le j then RR i j else 0) + if le j < le i then 2 * RR i j else if le j = le i then RR i j else 0) = 2 * RR i j -/ grind
  rw [bil_add, bil_mul, bil_tr (A := RH)] at this; /-> this : bil L L RH x x + bil L L RH x x = 2 * bil L L RR x x -/ linarith
theorem hm2 (hf : Trial f) (x z : ℕ → ℝ) : 2 * ((∫ r, lc L gg z r * f r) + ∫ r, UU r * (lc L gg x r * f r)) ≤
    kin f f + (bil L L Dm z z + 2 * bil L L Cm z x + bil L L RH x x) / (4*π) := by
  have := hm ((range L).disjSum (range L ×ˢ range nU)) (Sum.elim (fun i => z i * ch i) fun p => x p.1 * wU p.1 (nP+p.2))
    (Sum.elim (fun i => 1/ex i) fun p => ps p.1 (nP+p.2)) (Sum.elim ctr fun p => pct p.1 (nP+p.2)) (by rintro (i|p); exact iex_pos _; exact ps_pos _ _) hf
  simp only [sum_disjSum, Sum.elim_inl, Sum.elim_inr, norm_sub_rev (ctr _) (pct _ _), add_comm (1/ex _) (ps _ _), dd_eq, d3_eq, d4_eq] at this
  refine le_of_eq_of_le ?_ (this.trans_eq ?_)
  --> ⊢ … = 2 * ((∑ x ∈ range L, z x * ch x * ∫ (x_1 : Space), cl (1 / ex x) (ctr x) x_1 * f x_1) + ∑ x_1 ∈ range L ×ˢ range nU, x x_1.1 * wU x_1.1 (nP + x_1.2) * ∫ (x : Space), cl (ps x_1.1 (nP + x_1.2)) (pct x_1.1 (nP + x_1.2)) x * f x)
  · congr 2
    --> ⊢ ∫ (r : Space), lc L gg z r * f r = ∑ x ∈ range L, …
    · rw [lc_ov hf.rapid]; /-> ⊢ dt L z (ov f) = ∑ x ∈ range L, z x * ch x * ∫ (x_1 : Space), cl (1 / ex x) (ctr x) x_1 * f x_1 -/ simp only [dt, ov, gg_cl, mul_assoc, integral_const_mul]
    --> ⊢ ∫ (r : Space), UU r * (lc L gg x r * f r) = ∑ x_1 ∈ range L ×ˢ range nU, x x_1.1 * wU x_1.1 (nP + x_1.2) * ∫ (x : Space), cl (ps x_1.1 (nP + x_1.2)) (pct x_1.1 (nP + x_1.2)) x * f x
    · simp only [mul_left_comm (UU _)]; rw [int_lc (fun _ => by fun_prop), sum_product]; refine scg fun i _ => ?_
      --> i : ℕ;  x✝ : i < L
      --> ⊢ x i * (fun i => ∫ (r : Space), gg i r * (UU r * f r)) i = ∑ y ∈ range nU, x (i, y).1 * wU (i, y).1 (nP + (i, y).2) * ∫ (x : Space), cl (ps (i, y).1 (nP + (i, y).2)) (pct (i, y).1 (nP + (i, y).2)) x * f x
      simp only [mul_left_comm _ (UU _)]; rw [UU, int_lc (fun _ => by fun_prop), dt, mul_sum]; refine scg fun u _ => ?_
      --> u : ℕ;  x✝ : u < nU
      --> ⊢ x i * (cu (nP + u) * ∫ (r : Space), gg (nP + u) r * (gg i r * f r)) = x i * wU i (nP + u) * ∫ (x : Space), cl (ps i (nP + u)) (pct i (nP + u)) x * f x
      simp only [← mul_assoc, mul_comm _ (gg i _), gg_mul]; /-> ⊢ x i * cu (nP + u) * ∫ (r : Space), Sm i (nP + u) * cl (ps i (nP + u)) (pct i (nP + u)) r * f r = … -/ simp only [mul_assoc, integral_const_mul, wU]
  · congr 2
    rw [RH_eq, show ∀ a b c : ℝ, a+2*b+c = a+b+(b+c) by intros; /-> a✝ b✝ c✝ : ℝ  ⊢ a✝ + 2 * b✝ + c✝ = a✝ + b✝ + (b✝ + c✝) -/ ring]
    simp only [mul_add, sum_add_distrib, bil, Dm, Cm, RR, mul_sum, sum_mul]; congr 1 <;> congr 1
    --> ⊢ ∑ x ∈ range L, ∑ i ∈ range L, z x * ch x * (z i * ch i * cof (1 / ex x + 1 / ex i) (dd x i)) = ∑ i ∈ range L, ∑ j ∈ range L, z i * (ch i * (ch j * cof (1 / ex i + 1 / ex j) (dd i j))) * z j
    · sring
    --> ⊢ ∑ x_1 ∈ range L, ∑ i ∈ range L ×ˢ range nU, z x_1 * ch x_1 * (x i.1 * wU i.1 (nP + i.2) * cof (ps i.1 (nP + i.2) + 1 / ex x_1) (d3 i.1 (nP + i.2) x_1)) = ∑ x_1 ∈ range L, ∑ x_2 ∈ range L, ∑ i ∈ range nU, z x_1 * (wU x_2 (nP + i) * (ch x_1 * cof (ps x_2 (nP + i) + 1 / ex x_1) (d3 x_2 (nP + i) x_1))) * x x_2
    · simp only [sum_product]; /-> ⊢ ∑ x_1 ∈ range L, ∑ x_2 ∈ range L, ∑ x_3 ∈ range nU, z x_1 * ch x_1 * (x x_2 * wU x_2 (nP + x_3) * cof (ps x_2 (nP + x_3) + 1 / ex x_1) (d3 x_2 (nP + x_3) x_1)) = … -/ sring
    --> ⊢ ∑ x_1 ∈ range L ×ˢ range nU, ∑ i ∈ range L, x x_1.1 * wU x_1.1 (nP + x_1.2) * (z i * ch i * cof (ps x_1.1 (nP + x_1.2) + 1 / ex i) (d3 x_1.1 (nP + x_1.2) i)) = ∑ x_1 ∈ range L, ∑ x_2 ∈ range L, ∑ i ∈ range nU, z x_1 * (wU x_2 (nP + i) * (ch x_1 * cof (ps x_2 (nP + i) + 1 / ex x_1) (d3 x_2 (nP + i) x_1))) * x x_2
    · rw [sum_comm]; simp only [sum_product]; /-> ⊢ ∑ x_1 ∈ range L, ∑ x_2 ∈ range L, ∑ x_3 ∈ range nU, x x_2 * wU x_2 (nP + x_3) * (z x_1 * ch x_1 * cof (ps x_2 (nP + x_3) + 1 / ex x_1) (d3 x_2 (nP + x_3) x_1)) = … -/ sring
    --> ⊢ ∑ x_1 ∈ range L ×ˢ range nU, ∑ i ∈ range L ×ˢ range nU, x x_1.1 * wU x_1.1 (nP + x_1.2) * (x i.1 * wU i.1 (nP + i.2) * cof (ps x_1.1 (nP + x_1.2) + ps i.1 (nP + i.2)) (d4 x_1.1 (nP + x_1.2) i.1 (nP + i.2))) = ∑ x_1 ∈ range L, ∑ x_2 ∈ range L, ∑ x_3 ∈ range nU, ∑ i ∈ range nU, x x_1 * (wU x_1 (nP + x_3) * (wU x_2 (nP + i) * cof (ps x_1 (nP + x_3) + ps x_2 (nP + i)) (d4 x_1 (nP + x_3) x_2 (nP + i)))) * x x_2
    · simp only [sum_product]; refine scg fun i _ => ?_; rw [sum_comm]; /-> i : ℕ;  x✝ : i < L  ⊢ ∑ y ∈ range L, ∑ x_1 ∈ range nU, ∑ x_2 ∈ range nU, x i * wU i (nP + x_1) * (x y * wU y (nP + x_2) * cof (ps i (nP + x_1) + ps y (nP + x_2)) (d4 i (nP + x_1) y (nP + x_2))) = ∑ x_1 ∈ range L, ∑ x_2 ∈ range nU, ∑ i_1 ∈ range nU, x i * (wU i (nP + x_2) * (wU x_1 (nP + i_1) * cof (ps i (nP + x_2) + ps x_1 (nP + i_1)) (d4 i (nP + x_2) x_1 (nP + i_1)))) * x x_1 -/ sring
theorem equiS (H : Gs.Facts) : Equi Sm := fun g hg i hi j hj => Sm_pm H hg (ltNT H hi) (ltNT H hj)
theorem GG_eq (H : Gs.Facts) (C : Cell.Facts) (B : Base.Facts) (y) : bil L L GG y y =
    2 * dt L y (mv L Z2 y) + 2 * kap * dt L y (mv L Z1 y) - bil L L Kxx0 (mv L Z1 y) (mv L Z1 y) - 2 * bil L L Kzx0 (mv L Z2 y) (mv L Z1 y)
    - bil L L Dm (mv L Z2 y) (mv L Z2 y) / (4*π*cH) - ∑ j ∈ range L, (y j - mv L Sm (mv L Z1 y) j) * wd j * (y j - mv L Sm (mv L Z1 y) j) := by
  obtain ⟨⟨-, -, b0⟩, b1, -, z1, z2, -⟩ := B
  --> b0 : nP + nU ≤ L;  b1 : ∀ g < 8, ∀ i < nU, nP ≤ pm g (nP + i) ∧ pm g (nP + i) < nP + nU
  --> z1 : ∀ g < 8, ∀ i < L, ∀ j < L, Z1 (pm g i) (pm g j) = Z1 i j
  --> z2 : ∀ g < 8, ∀ i < L, ∀ j < L, Z2 (pm g i) (pm g j) = Z2 i j
  have bl : Blk nP nU := ⟨b0.trans H.1, b1⟩
  have N := @ltNT H
  --> N : ∀ {i : ℕ}, i < L → i < NT
  have su {g} (hg : g < 8) (F F' : ℕ → ℝ) (h : ∀ u < L, F (pm g u) = F' u) : ∑ u ∈ range nU, F (nP+u) = ∑ u ∈ range nU, F' (nP+u) := by
    rw [← sum_pm H bl hg]; /-> ⊢ ∑ i ∈ range nU, F (pm g (nP + i)) = ∑ u ∈ range nU, F' (nP + u) -/ exact scg fun u hu => h _ (by omega)
  have e3 {g a b c} (hg : g < 8) (ha : a < L) (hb : b < L) (hc : c < L) : d3 (pm g a) (pm g b) (pm g c) = d3 a b c :=
    scg fun k hk => by rw [pc_pm H hg (N ha) (N hb) hk, cc_pm H hg (N hc) hk, sq_pm H hg hk]
  have eD : Equi Dm := fun g hg i hi j hj => by simp only [Dm, ch, ex_pm H hg, dd_pm H hg, N hi, N hj]
  have eR : Equi RR := fun g hg i hi j hj =>
    su hg (fun u => wU _ u * ∑ v ∈ range nU, wU _ (nP+v) * cof (ps _ u + ps _ (nP+v)) (d4 _ u _ (nP+v))) (fun u => wU _ u * ∑ v ∈ range nU, wU _ (nP+v) * cof (ps _ u + ps _ (nP+v)) (d4 _ u _ (nP+v))) fun u hu => by
      --> g : ℕ;  hg : g < 8;  i : ℕ;  hi : i < L;  j : ℕ;  hj : j < L;  u : ℕ;  hu : u < L
      --> ⊢ wU (pm g i) (pm g u) * ∑ v ∈ range nU, wU (pm g j) (nP + v) * cof (ps (pm g i) (pm g u) + ps (pm g j) (nP + v)) (d4 (pm g i) (pm g u) (pm g j) (nP + v)) = wU i u * ∑ v ∈ range nU, wU j (nP + v) * cof (ps i u + ps j (nP + v)) (d4 i u j (nP + v))
      congr 1; /-> ⊢ wU (pm g i) (pm g u) = wU i u -/ simp only [wU, Sm_pm H hg, N hi, N hu, (C.2.1 u hu).2 g hg]
      --> ⊢ ∑ v ∈ range nU, wU (pm g j) (nP + v) * cof (ps (pm g i) (pm g u) + ps (pm g j) (nP + v)) (d4 (pm g i) (pm g u) (pm g j) (nP + v)) = ∑ v ∈ range nU, wU j (nP + v) * cof (ps i u + ps j (nP + v)) (d4 i u j (nP + v))
      exact su hg (fun v => wU _ v * cof (_ + ps _ v) (d4 _ _ _ v)) (fun v => wU _ v * cof (_ + ps _ v) (d4 _ _ _ v)) fun v hv => by
        --> v : ℕ;  hv : v < L
        --> ⊢ wU (pm g j) (pm g v) * cof (ps (pm g i) (pm g u) + ps (pm g j) (pm g v)) (d4 (pm g i) (pm g u) (pm g j) (pm g v)) = wU j v * cof (ps i u + ps j v) (d4 i u j v)
        simp only [wU, Sm_pm H hg, ps_pm H hg, d4_pm H hg, N hi, N hj, N hu, N hv, (C.2.1 v hv).2 g hg]
  have eU : Equi Um := fun g hg i hi j hj => su hg (fun u => cu u * (_ * gkf (ex u) _ (d3 _ _ u))) (fun u => cu u * (_ * gkf (ex u) _ (d3 _ _ u))) fun u hu => by
    --> g : ℕ;  hg : g < 8;  i : ℕ;  hi : i < L;  j : ℕ;  hj : j < L;  u : ℕ;  hu : u < L
    --> ⊢ cu (pm g u) * (Sm (pm g i) (pm g j) * gkf (ex (pm g u)) (ps (pm g i) (pm g j)) (d3 (pm g i) (pm g j) (pm g u))) = cu u * (Sm i j * gkf (ex u) (ps i j) (d3 i j u))
    simp only [Sm_pm H hg, ps_pm H hg, ex_pm H hg, e3 hg hi hj hu, N hi, N hj, N hu, (C.2.1 u hu).2 g hg]
  have eC : Equi Cm := fun g hg i hi j hj => su hg (fun u => wU _ u * (_ * cof (ps _ u + _) (d3 _ u _))) (fun u => wU _ u * (_ * cof (ps _ u + _) (d3 _ u _))) fun u hu => by
    --> g : ℕ;  hg : g < 8;  i : ℕ;  hi : i < L;  j : ℕ;  hj : j < L;  u : ℕ;  hu : u < L
    --> ⊢ wU (pm g j) (pm g u) * (ch (pm g i) * cof (ps (pm g j) (pm g u) + 1 / ex (pm g i)) (d3 (pm g j) (pm g u) (pm g i))) = wU j u * (ch i * cof (ps j u + 1 / ex i) (d3 j u i))
    simp only [wU, ch, Sm_pm H hg, ps_pm H hg, ex_pm H hg, e3 hg hj hu hi, N hi, N hj, N hu, (C.2.1 u hu).2 g hg]
  have eX : Equi Kxx0 := fun g hg i hi j hj => by
    --> g : ℕ;  hg : g < 8;  i : ℕ;  hi : i < L;  j : ℕ;  hj : j < L  ⊢ Kxx0 (pm g i) (pm g j) = Kxx0 i j
    simp only [Kxx0, Tm, RH, Sm_pm H hg, ps_pm H hg, ex_pm H hg, le_pm H hg, dd_pm H hg, N hi, N hj, eU g hg i hi j hj, eR g hg i hi j hj]
  have eZ : Equi Kzx0 := fun g hg i hi j hj => by simp only [Kzx0, Sm_pm H hg, N hi, N hj, eC g hg i hi j hj]
  have eE : Equi fun i j => (if i = j then (1:ℝ) else 0) - ∑ k ∈ range L, Sm i k * Z1 k j := fun g hg i hi j hj => by
    --> g : ℕ;  hg : g < 8;  i : ℕ;  hi : i < L;  j : ℕ;  hj : j < L
    --> ⊢ (fun i j => (if i = j then 1 else 0) - ∑ k ∈ range L, Sm i k * Z1 k j) (pm g i) (pm g j) = (fun i j => (if i = j then 1 else 0) - ∑ k ∈ range L, Sm i k * Z1 k j) i j
    beta_reduce; congr 1
    --> ⊢ (if pm g i = pm g j then 1 else 0) = if i = j then 1 else 0
    · exact if_congr ⟨fun h => by rw [← pmpm H hg (N hi), h, pmpm H hg (N hj)], fun h => by rw [h]⟩ rfl rfl
    --> ⊢ ∑ k ∈ range L, Sm (pm g i) k * Z1 k (pm g j) = ∑ k ∈ range L, Sm i k * Z1 k j
    · exact equi_mm H (equiS H) z1 g hg i hi j hj
  have hR : Res = memo fun i j => (if i = j then (1:ℝ) else 0) - ∑ k ∈ range L, Sm i k * Z1 k j := by
    ext i j; /-> i j : ℕ  ⊢ Res i j = memo (fun i j => (if i = j then 1 else 0) - ∑ k ∈ range L, Sm i k * Z1 k j) i j -/ simp only [Res, Rest, memo, Nat.cast_ite, Nat.cast_one, Nat.cast_zero]
  have eE' : Equi Res := hR ▸ equi_memo H eE
  have g1 : bil L L G1 y y = _ := (bil_cj H z1 (equi_memo H eX) z1).trans (bil_cg (memo_eq H eX))
  --> g1 : bil L L G1 y y = bil L L Kxx0 (mv L Z1 y) (mv L Z1 y)
  have g2 : bil L L G2 y y = _ := (bil_cj H z2 (equi_memo H eZ) z1).trans (bil_cg (memo_eq H eZ))
  --> g2 : bil L L G2 y y = bil L L Kzx0 (mv L Z2 y) (mv L Z1 y)
  have g3 : bil L L G3 y y = _ := (bil_cj H z2 (equi_memo H eD) z2).trans (bil_cg (memo_eq H eD))
  --> g3 : bil L L G3 y y = bil L L Dm (mv L Z2 y) (mv L Z2 y)
  have g4 : bil L L G4 y y = _ := (bil_cg (memo_eq H (equi_mm H (A := fun i k => Res k i * wd k) (fun g hg i hi j hj => by
    --> g : ℕ;  hg : g < 8;  i : ℕ;  hi : i < L;  j : ℕ;  hj : j < L
    --> ⊢ (fun i k => Res k i * wd k) (pm g i) (pm g j) = (fun i k => Res k i * wd k) i j
    simp only [eE' g hg j hj i hi, wd, ch, ex_pm H hg (N hj), (C.2.1 j hj).2 g hg]) eE'))).trans bil_tm
  --> g4 : bil L L G4 y y = dt L (mv L (fun k i => Res k i * wd k) y) (mv L Res y)
  unfold GG; simp only [bil_sub, bil_add, bil_mul, bil_div]
  --> ⊢ 2 * bil L L Z2 y y + 2 * kap * bil L L Z1 y y - bil L L G1 y y - 2 * bil L L G2 y y - bil L L G3 y y / (4 * π * cH) - bil L L G4 y y = …
  rw [g1, g2, g3, g4, bil_dt, bil_dt]; congr 1
  --> ⊢ dt L (mv L (fun k i => Res k i * wd k) y) (mv L Res y) = …
  refine scg fun j hj => ?_
  --> j : ℕ;  hj : j < L  ⊢ mv L (fun k i => Res k i * wd k) y j * mv L Res y j = …
  have : mv L Res y j = y j - mv L Sm (mv L Z1 y) j := by
    rw [← mv_mm, mv, scg fun k hk => by rw [hR, memo_eq H eE j hj k hk]]; /-> ⊢ ∑ i ∈ range L, ((if j = i then 1 else 0) - ∑ k ∈ range L, Sm j k * Z1 k i) * y i = y j - mv L (fun i j => ∑ k ∈ range L, Sm i k * Z1 k j) y j -/ simp [sub_mul, hj, mv]
  rw [← this]; congr 1; simp only [mv, sum_mul]; /-> ⊢ ∑ x ∈ range L, Res j x * wd j * y x = ∑ i ∈ range L, Res j i * y i * wd j -/ sring
def hd (x : Space) : ℝ := 1/‖x - !₂[0,0,0]‖^2 + 1/‖x - !₂[0,2.507,0]‖^2 + 1/‖x - !₂[0,-2.507,0]‖^2
def vv (x : Space) : ℝ := kap - UU x - eH * hd x
@[fun_prop] theorem hd_w : Weight hd := by unfold hd; /-> ⊢ Weight fun x => 1 / ‖x - !₂[0, 0, 0]‖ ^ 2 + 1 / ‖x - !₂[0, 2.507, 0]‖ ^ 2 + 1 / ‖x - !₂[0, -2.507, 0]‖ ^ 2 -/ fun_prop
@[fun_prop] theorem vv_w : Weight vv := by unfold vv; fun_prop
theorem hardy' (hf : Trial f) (R : Space) : ∫ x, 1/‖x-R‖^2 * f x ^ 2 ≤ 4 * kin f f := by
  obtain ⟨F, h⟩ := hf.exists_approximates
  --> F : ℕ → Space → ℝ;  h : Approximates F f
  rw [← kin_self hf]
  --> ⊢ ∫ (x : Space), 1 / ‖x - R‖ ^ 2 * f x ^ 2 ≤ 4 * ∫ (x : Space), gradSq f x
  exact le_of_tendsto_of_tendsto' (h.value.sq.integral_mul (by fun_prop)) (h.gradSq.integral.const_mul 4) fun n => hardy (h.test n) R
def h1 (f : Space → ℝ) := kin f f / 2 + ∫ x, vv x * f x ^ 2
def ph (f : Space → ℝ) := lc L gg (mv L Z1 (ov f))
def rem (f : Space → ℝ) := fun x => f x + -1 * ph f x
@[fun_prop] theorem ph_trial : Trial (ph f) := lc_trial
theorem base (H : Gs.Facts) (C : Cell.Facts) (B : Base.Facts) (hf : Trial f) : eps * kin (rem f) (rem f) + bil L L GG (ov f) (ov f) ≤ h1 f := by
  have hc := B.1.1
  --> hc : 0 < cH
  rw [GG_eq H C B]; unfold rem ph
  generalize mv L Z1 (ov f) = x; generalize mv L Z2 (ov f) = z
  --> x z : ℕ → ℝ
  --> ⊢ (eps * kin (fun x_1 => f x_1 + -1 * lc L gg x x_1) fun x_1 => f x_1 + -1 * lc L gg x x_1) + (2 * dt L (ov f) z + 2 * kap * dt L (ov f) x - bil L L Kxx0 x x - 2 * bil L L Kzx0 z x - bil L L Dm z z / (4 * π * cH) - ∑ j ∈ range L, (ov f j - mv L Sm x j) * wd j * (ov f j - mv L Sm x j)) ≤ h1 f
  have W := windows H C B (f := fun r => f r + -1 * lc L gg x r) (by fun_prop)
  --> W : ∫ (x_1 : Space), UU x_1 * (f x_1 + -1 * lc L gg x x_1) ^ 2 ≤ ((eta * kin (fun r => f r + -1 * lc L gg x r) fun r => f r + -1 * lc L gg x r) + kap * ∫ (x_1 : Space), (f x_1 + -1 * lc L gg x x_1) ^ 2) + ∑ j ∈ range L, ov (fun r => f r + -1 * lc L gg x r) j * wd j * ov (fun r => f r + -1 * lc L gg x r) j
  have M := hm2 (f := fun r => cH * (f r + bet/cH * lc L gg x r)) (by fun_prop) x z
  --> M : 2 * ((∫ (r : Space), lc L gg z r * (cH * (f r + bet / cH * lc L gg x r))) + ∫ (r : Space), UU r * (lc L gg x r * (cH * (f r + bet / cH * lc L gg x r)))) ≤ (kin (fun r => cH * (f r + bet / cH * lc L gg x r)) fun r => cH * (f r + bet / cH * lc L gg x r)) + (bil L L Dm z z + 2 * bil L L Cm z x + bil L L RH x x) / (4 * π)
  have ks (c : ℝ) (g) : kin (fun r => c * g r) (fun r => c * g r) = c*c * kin g g := by
    simp only [kin, pd_const_mul, mul_mul_mul_comm c _ c, integral_const_mul, mul_sum]
  have o (j) : ov (fun r => f r + -1 * lc L gg x r) j = ov f j - mv L Sm x j := by
    rw [← ov_lc]; simp only [ov, mul_add, mul_left_comm _ (-1:ℝ)]; isplit; /-> ⊢ (∫ (a : Space), gg j a * f a) + -1 * ∫ (a : Space), gg j a * lc L gg x a = (∫ (a : Space), gg j a * f a) - ∫ (r : Space), gg j r * lc L gg x r -/ ring
  have q (a b : ℝ) : (a + -1*b)^2 = a^2 - 2*(b*a) + b*b := by ring
  have kT : kin (lc L gg x) (lc L gg x) = bil L L Tm x x := by
    simp only [kin, pd_lc]
    --> ⊢ ∑ x_1, ∫ (x_2 : Space), lc L (fun j => pd (unit x_1) (gg j)) x x_2 * lc L (fun j => pd (unit x_1) (gg j)) x x_2 = bil L L Tm x x
    rw [sum_congr rfl fun k _ => int_lc2 (fun _ _ => by fun_prop)]; /-> ⊢ ∑ k, bil L L (fun i j => ∫ (r : Space), pd (unit k) (gg i) r * pd (unit k) (gg j) r) x x = bil L L Tm x x -/ simp only [bil, ← Tm_eq, Fin.sum_univ_three, mul_add, add_mul, sum_add_distrib]
  have kS (z) : ∫ r, lc L gg z r * lc L gg x r = bil L L Sm z x := by rw [int_lc2 (fun _ _ => by fun_prop)]; /-> ⊢ bil L L (fun i j => ∫ (r : Space), gg i r * gg j r) z x = bil L L Sm z x -/ simp only [Sm_eq]
  have kU : ∫ r, UU r * (lc L gg x r * lc L gg x r) = bil L L Um x x := by rw [int_lc3 (fun _ _ => by fun_prop)]; /-> ⊢ bil L L (fun i j => ∫ (r : Space), UU r * (gg i r * gg j r)) x x = bil L L Um x x -/ simp only [Um_eq]
  rw [ks] at M; rw [kin_sq hf lc_trial] at W M ⊢
  --> W : … ≤ (eta * (kin f f + 2 * -1 * kin (lc L gg x) f + (-1) ^ 2 * kin (lc L gg x) (lc L gg x)) + …) + …
  --> M : … ≤ cH * cH * (kin f f + 2 * (bet / cH) * kin (lc L gg x) f + (bet / cH) ^ 2 * kin (lc L gg x) (lc L gg x)) + …
  --> ⊢ eps * (kin f f + 2 * -1 * kin (lc L gg x) f + (-1) ^ 2 * kin (lc L gg x) (lc L gg x)) + … ≤ h1 f
  simp only [o, q] at W
  --> W : ∫ (x_1 : Space), UU x_1 * (f x_1 ^ 2 - 2 * (lc L gg x x_1 * f x_1) + lc L gg x x_1 * lc L gg x x_1) ≤ (… + kap * ∫ (x_1 : Space), f x_1 ^ 2 - 2 * (lc L gg x x_1 * f x_1) + lc L gg x x_1 * lc L gg x x_1) + ∑ x_1 ∈ range L, (ov f x_1 - mv L Sm x x_1) * wd x_1 * (ov f x_1 - mv L Sm x x_1)
  simp only [mul_left_comm (lc _ _ _ _) cH, mul_left_comm (UU _) cH, mul_add (lc _ _ _ _), mul_add (UU _), mul_sub (UU _), mul_left_comm (lc _ _ _ _) (bet/cH), mul_left_comm (UU _) (bet/cH), mul_left_comm (UU _) 2] at W M
  --> W : ∫ (x_1 : Space), UU x_1 * f x_1 ^ 2 - 2 * (UU x_1 * (lc L gg x x_1 * f x_1)) + UU x_1 * (lc L gg x x_1 * lc L gg x x_1) ≤ …
  --> M : 2 * ((∫ (r : Space), cH * (lc L gg z r * f r + bet / cH * (lc L gg z r * lc L gg x r))) + ∫ (r : Space), cH * (UU r * (lc L gg x r * f r) + bet / cH * (UU r * (lc L gg x r * lc L gg x r)))) ≤ …
  isplit at W M
  --> W : ((∫ (a : Space), UU a * f a ^ 2) - 2 * ∫ (a : Space), UU a * (lc L gg x a * f a)) + ∫ (a : Space), UU a * (lc L gg x a * lc L gg x a) ≤ … + kap * (((∫ (a : Space), f a ^ 2) - 2 * ∫ (a : Space), lc L gg x a * f a) + ∫ (a : Space), lc L gg x a * lc L gg x a) + …
  --> M : 2 * (cH * ((∫ (a : Space), lc L gg z a * f a) + bet / cH * ∫ (a : Space), lc L gg z a * lc L gg x a) + cH * ((∫ (a : Space), UU a * (lc L gg x a * f a)) + bet / cH * ∫ (a : Space), UU a * (lc L gg x a * lc L gg x a))) ≤ …
  simp only [kT, kS, kU, lc_ov hf.rapid, dt_comm (y := ov f)] at W M ⊢
  --> W : … + bil L L Um x x ≤ eta * (… + (-1) ^ 2 * bil L L Tm x x) + kap * ((∫ (a : Space), f a ^ 2) - 2 * dt L (ov f) x + bil L L Sm x x) + …
  --> M : 2 * (cH * (dt L (ov f) z + bet / cH * bil L L Sm z x) + cH * (… + bet / cH * bil L L Um x x)) ≤ cH * cH * (… + (bet / cH) ^ 2 * bil L L Tm x x) + …
  --> ⊢ eps * (… + (-1) ^ 2 * bil L L Tm x x) + … ≤ h1 f
  have hh : ∫ x, hd x * f x ^ 2 ≤ 12 * kin f f := by
    simp only [hd, add_mul]; isplit; /-> ⊢ ((∫ (a : Space), 1 / ‖a - !₂[0, 0, 0]‖ ^ 2 * f a ^ 2) + ∫ (a : Space), 1 / ‖a - !₂[0, 2.507, 0]‖ ^ 2 * f a ^ 2) + ∫ (a : Space), 1 / ‖a - !₂[0, -2.507, 0]‖ ^ 2 * f a ^ 2 ≤ 12 * kin f f -/ linarith [hardy' hf !₂[0,0,0], hardy' hf !₂[0,2.507,0], hardy' hf !₂[0,-2.507,0]]
  have e1 : h1 f = (bet + cH + 12*eH) * kin f f + kap * (∫ x, f x ^ 2) - (∫ x, UU x * f x ^ 2) - eH * ∫ x, hd x * f x ^ 2 := by
    simp only [h1, vv, sub_mul, mul_assoc]; isplit; unfold bet; /-> ⊢ kin f f / 2 + (((kap * ∫ (a : Space), f a ^ 2) - ∫ (a : Space), UU a * f a ^ 2) - eH * ∫ (a : Space), hd a * f a ^ 2) = (((0.5 - 12 * eH - cH + cH + 12 * eH) * kin f f + kap * ∫ (a : Space), f a ^ 2) - ∫ (x : Space), UU x * f x ^ 2) - eH * ∫ (x : Space), hd x * f x ^ 2 -/ ring
  unfold Kxx0 Kzx0 eps; simp only [bil_sub, bil_add, bil_mul, bil_div]
  --> ⊢ (bet - eta) * … + (… - ((bet + bet ^ 2 / cH) * bil L L Tm x x + kap * bil L L Sm x x - (1 + 2 * bet / cH) * bil L L Um x x + bil L L RH x x / (4 * π * cH)) - 2 * (bil L L Cm z x / (4 * π * cH) - bet / cH * bil L L Sm z x) - bil L L Dm z z / (4 * π * cH) - …) ≤ h1 f
  have : 0 < eH := by unfold eH; /-> ⊢ 0 < 2e-6 -/ norm_num
  rw [e1]
  --> ⊢ … ≤ (((bet + cH + 12 * eH) * kin f f + kap * ∫ (x : Space), f x ^ 2) - ∫ (x : Space), UU x * f x ^ 2) - eH * ∫ (x : Space), hd x * f x ^ 2
  linear_combination (norm := (apply le_of_eq; field_simp; ring)) W + (1/cH) * M + eH * hh
end BH
end
end

-- Module Eri
section
noncomputable section
namespace BH
open QM Numerics Finset Real
def orbf (o n : ℕ) (C : Mt) (p : ℕ) : Space → ℝ := lc n (fun a => gg (o + a)) fun a => C (o + a) p
@[fun_prop] theorem orbf_trial (o n C p) : Trial (orbf o n C p) := by unfold orbf lc; /-> ⊢ Trial fun r => ∑ j ∈ range n, (fun a => C (o + a) p) j * (fun a => gg (o + a)) j r -/ fun_prop
def tf (o n : ℕ) (C : Mt) (p : ℕ) (F : ℕ → ℝ) : ℝ := ∑ a ∈ range n, F (o + a) * C (o + a) p
theorem tf_comm {o n C p q} (F : Mt) : tf o n C p (fun a => tf o n C q fun b => F a b) = tf o n C q fun b => tf o n C p fun a => F a b := by
  simp only [tf, sum_mul]; rw [sum_comm]; /-> ⊢ ∑ y ∈ range n, ∑ x ∈ range n, F (o + x) (o + y) * C (o + y) q * C (o + x) p = ∑ x ∈ range n, ∑ i ∈ range n, F (o + i) (o + x) * C (o + i) p * C (o + x) q -/ sring
def int2 (K f g h k : Space → ℝ) : ℝ := ∫ x, ∫ y, f x * g x * (h y * k y) * K (x - y)
theorem int2_r {K f h} (hK : Weight K) (hf : Trial f) (hh : Trial h) (o n C q s) : int2 K f (orbf o n C q) h (orbf o n C s) =
    tf o n C q fun b => tf o n C s fun d => int2 K f (gg b) h (gg d) := by
  have := interaction_sum_sum (ρ := fun b x => f x * gg (o+b) x) (σ := fun b x => h x * gg (o+b) x) hK (range n) (range n) (fun b => C (o+b) q) (fun b => C (o+b) s) (fun _ _ => by fun_prop) (fun _ _ => by fun_prop)
  --> this : ∫ (x : Space) (y : Space), ((∑ i ∈ range n, C (o + i) q * (f x * gg (o + i) x)) * ∑ j ∈ range n, C (o + j) s * (h y * gg (o + j) y)) * K (x - y) = ∑ i ∈ range n, C (o + i) q * ∑ j ∈ range n, C (o + j) s * ∫ (x : Space) (y : Space), f x * gg (o + i) x * (h y * gg (o + j) y) * K (x - y)
  simp only [mul_left_comm (C _ _) (f _), mul_left_comm (C _ _) (h _), ← mul_sum] at this
  --> this : ∫ (x : Space) (y : Space), (f x * ∑ i ∈ range n, C (o + i) q * gg (o + i) x) * (h y * ∑ i ∈ range n, C (o + i) s * gg (o + i) y) * K (x - y) = …
  simp only [tf, mul_comm _ (C _ _)]; /-> ⊢ … = ∑ x ∈ range n, C (o + x) q * ∑ x_1 ∈ range n, C (o + x_1) s * int2 K f (gg (o + x)) h (gg (o + x_1)) -/ exact this
theorem int2_sw (K f g h k) : int2 K f g h k = int2 K g f k h := icg fun _ => icg fun _ => by ring
def t4 (o n : ℕ) (C : Mt) (f : ℕ → ℕ → Mt) (p q r s : ℕ) := tf o n C p fun a => tf o n C q fun b => tf o n C r fun c => tf o n C s fun d => f a b c d
theorem int2_t4 {K} (hK : Weight K) (o n C p q r s) : int2 K (orbf o n C p) (orbf o n C q) (orbf o n C r) (orbf o n C s) =
    t4 o n C (fun a b c d => int2 K (gg a) (gg b) (gg c) (gg d)) p q r s := by
  rw [int2_sw, int2_r hK (by fun_prop) (by fun_prop), t4]; congr 1; ext a
  --> a : ℕ
  --> ⊢ (tf o n C r fun d => int2 K (orbf o n C q) (gg a) (orbf o n C s) (gg d)) = tf o n C q fun b => tf o n C r fun c => tf o n C s fun d => int2 K (gg a) (gg b) (gg c) (gg d)
  rw [tf_comm]; congr 1; ext c; /-> c : ℕ  ⊢ int2 K (orbf o n C q) (gg a) (orbf o n C s) (gg c) = tf o n C q fun a_1 => tf o n C s fun d => int2 K (gg a) (gg a_1) (gg c) (gg d) -/ rw [int2_sw, int2_r hK (by fun_prop) (by fun_prop)]
def prim (Φ : ℝ → ℝ → ℝ) (a b c d : ℕ) := Sm a b * Sm c d * Φ (ps a b + ps c d) (d4 a b c d)
theorem Sm_comm (i j) : Sm i j = Sm j i := by simp only [← Sm_eq, mul_comm]
theorem prim_l (Φ a b c d) : prim Φ a b c d = prim Φ b a c d := by simp only [prim, Sm_comm a b, ps, d4, pc, add_comm (ex a), add_comm (ex a * _)]
theorem prim_r (Φ a b c d) : prim Φ a b c d = prim Φ a b d c := by simp only [prim, Sm_comm c d, ps, d4, pc, add_comm (ex c), add_comm (ex c * _)]
theorem eri_ok (H : Gs.Facts) {o n M nk : ℕ} {C sg : Mt} {ka kb ra rk rg : ℕ → ℕ} {kk kg : ℕ → ℕ → ℕ} (Φ) (hB : Blk o n)
    (h1 : ∀ g < 8, ∀ a < n, ∀ p < M, C (pm g (o+a)) p = sg g p * C (o+a) p)
    (h2 : ∀ a < n, ∀ b < n, kg a b < 8 ∧ kk a b < nk ∧ (ka (kk a b) = pm (kg a b) (o+a) ∧ kb (kk a b) = pm (kg a b) (o+b) ∨ kb (kk a b) = pm (kg a b) (o+a) ∧ ka (kk a b) = pm (kg a b) (o+b)))
    (h3 : ∀ a < n, rg a < 8 ∧ ra (rk a) < n ∧ o + ra (rk a) = pm (rg a) (o+a)) {p q r s} (hp : p < M) (hq : q < M) (hr : r < M) (hs : s < M) :
    (if ∑ g ∈ range 8, sg g p * sg g q * (sg g r * sg g s) = 0 then 0 else ∑ a ∈ range n, sg (rg a) q * (sg (rg a) r * sg (rg a) s) *
      (∑ b ∈ range n, sg (kg (ra (rk a)) b) r * sg (kg (ra (rk a)) b) s * (∑ c ∈ range n, (∑ d ∈ range n,
        (if d ≤ c then (if d ≤ c then prim Φ (ka (kk (ra (rk a)) b)) (kb (kk (ra (rk a)) b)) (o+c) (o+d) else 0) else
        (if c ≤ d then prim Φ (ka (kk (ra (rk a)) b)) (kb (kk (ra (rk a)) b)) (o+d) (o+c) else 0)) * C (o+d) s) * C (o+c) r) * C (o+b) q) * C (o+a) p) = t4 o n C (prim Φ) p q r s := by
  have lt {a} (h : a < n) : o + a < NT := by have := hB.1; /-> this : o + n ≤ NT -/ omega
  have T {g p} (hg : g < 8) (hp : p < M) {F F' : ℕ → ℝ} {c : ℝ} (h : ∀ a < NT, F a = c * F' (pm g a)) : tf o n C p F = sg g p * c * tf o n C p F' := by
    rw [tf, ← sum_pm H hB hg (fun a => F a * C a p), tf, mul_sum]
    --> ⊢ ∑ i ∈ range n, F (pm g (o + i)) * C (pm g (o + i)) p = ∑ i ∈ range n, sg g p * c * (F' (o + i) * C (o + i) p)
    exact scg fun a ha => by rw [h _ (H.2.2.1 g hg _ (lt ha)).1, pmpm H hg (lt ha), h1 g hg a ha p hp]; /-> a : ℕ;  ha : a < n  ⊢ c * F' (o + a) * (sg g p * C (o + a) p) = sg g p * c * (F' (o + a) * C (o + a) p) -/ ring
  let X (a b) := tf o n C r fun c => tf o n C s fun d => prim Φ a b c d
  have e2 {g a b} (hg : g < 8) (ha : a < NT) (hb : b < NT) : X a b = sg g r * (sg g s * 1) * X (pm g a) (pm g b) :=
    T hg hr fun c hc => T hg hs fun d hd => by simp only [prim, Sm_pm H hg, ps_pm H hg, d4_pm H hg, ha, hb, hc, hd, one_mul]
  have e3 {g a} (hg : g < 8) (ha : a < NT) := T hg hq fun b hb => e2 hg ha hb
  --> e3 : ∀ {g a : ℕ}, g < 8 → a < NT → (tf o n C q fun b => X a b) = sg g q * (sg g r * (sg g s * 1)) * tf o n C q (X (pm g a))
  have e4 {g} (hg : g < 8) := T hg hp (F := fun a => tf o n C q (X a)) (F' := fun a => tf o n C q (X a)) fun a ha => e3 hg ha
  --> e4 : ∀ {g : ℕ}, g < 8 → (tf o n C p fun a => tf o n C q (X a)) = sg g p * (sg g q * (sg g r * (sg g s * 1))) * tf o n C p fun a => tf o n C q (X a)
  have e0 (a b c d) : (if d ≤ c then (if d ≤ c then prim Φ a b (o+c) (o+d) else 0) else (if c ≤ d then prim Φ a b (o+d) (o+c) else 0)) = prim Φ a b (o+c) (o+d) := by
    split_ifs; rfl; apply prim_r; /-> h✝¹ : ¬d ≤ c;  h✝ : ¬c ≤ d  ⊢ 0 = prim Φ a b (o + c) (o + d) -/ omega
  simp only [e0]; change _ = tf o n C p fun a => tf o n C q (X a)
  --> ⊢ (if … then 0 else ∑ x ∈ range n, (sg (rg x) q * (sg (rg x) r * sg (rg x) s) * ∑ x_1 ∈ range n, (sg (kg (ra (rk x)) x_1) r * sg (kg (ra (rk x)) x_1) s * ∑ x_2 ∈ range n, (∑ x_3 ∈ range n, prim Φ (ka (kk (ra (rk x)) x_1)) (kb (kk (ra (rk x)) x_1)) (o + x_2) (o + x_3) * C (o + x_3) s) * C (o + x_2) r) * C (o + x_1) q) * C (o + x) p) = tf o n C p fun a => tf o n C q (X a)
  split_ifs with h
  --> h : ∑ g ∈ range 8, sg g p * sg g q * (sg g r * sg g s) = 0
  --> ⊢ 0 = tf o n C p fun a => tf o n C q (X a)
  · have := scg fun g hg => e4 (g := g) hg
    --> this : (∑ i ∈ range 8, tf o n C p fun a => tf o n C q (X a)) = ∑ i ∈ range 8, sg i p * (sg i q * (sg i r * (sg i s * 1))) * tf o n C p fun a => tf o n C q (X a)
    rw [← sum_mul] at this; simp only [mul_assoc, mul_one] at h this; rw [h] at this; simp at this; /-> h : ∑ x ∈ range 8, sg x p * (sg x q * (sg x r * sg x s)) = 0;  this : (tf o n C p fun a => tf o n C q (X a)) = 0 -/ exact this.symm
  --> h : ¬∑ g ∈ range 8, sg g p * sg g q * (sg g r * sg g s) = 0
  --> ⊢ ∑ x ∈ range n, (sg (rg x) q * (sg (rg x) r * sg (rg x) s) * ∑ x_1 ∈ range n, (sg (kg (ra (rk x)) x_1) r * sg (kg (ra (rk x)) x_1) s * ∑ x_2 ∈ range n, (∑ x_3 ∈ range n, prim Φ (ka (kk (ra (rk x)) x_1)) (kb (kk (ra (rk x)) x_1)) (o + x_2) (o + x_3) * C (o + x_3) s) * C (o + x_2) r) * C (o + x_1) q) * C (o + x) p = tf o n C p fun a => tf o n C q (X a)
  refine scg fun a ha => ?_
  --> a : ℕ;  ha : a < n
  --> ⊢ (sg (rg a) q * (sg (rg a) r * sg (rg a) s) * ∑ x ∈ range n, (sg (kg (ra (rk a)) x) r * sg (kg (ra (rk a)) x) s * ∑ x_1 ∈ range n, (∑ x_2 ∈ range n, prim Φ (ka (kk (ra (rk a)) x)) (kb (kk (ra (rk a)) x)) (o + x_1) (o + x_2) * C (o + x_2) s) * C (o + x_1) r) * C (o + x) q) * C (o + a) p = (fun a => tf o n C q (X a)) (o + a) * C (o + a) p
  obtain ⟨g1, g2, g3⟩ := h3 a ha
  --> g1 : rg a < 8;  g2 : ra (rk a) < n;  g3 : o + ra (rk a) = pm (rg a) (o + a)
  beta_reduce; rw [e3 g1 (lt ha), mul_one, ← g3]; congr 2
  --> ⊢ … = tf o n C q (X (o + ra (rk a)))
  refine scg fun b hb => ?_
  --> b : ℕ;  hb : b < n
  --> ⊢ (sg (kg (ra (rk a)) b) r * sg (kg (ra (rk a)) b) s * ∑ x ∈ range n, (∑ x_1 ∈ range n, prim Φ (ka (kk (ra (rk a)) b)) (kb (kk (ra (rk a)) b)) (o + x) (o + x_1) * C (o + x_1) s) * C (o + x) r) * C (o + b) q = X (o + ra (rk a)) (o + b) * C (o + b) q
  obtain ⟨k1, -, k2⟩ := h2 _ g2 b hb
  --> k1 : kg (ra (rk a)) b < 8
  --> k2 : ka (kk (ra (rk a)) b) = pm (kg (ra (rk a)) b) (o + ra (rk a)) ∧ kb (kk (ra (rk a)) b) = pm (kg (ra (rk a)) b) (o + b) ∨ kb (kk (ra (rk a)) b) = pm (kg (ra (rk a)) b) (o + ra (rk a)) ∧ ka (kk (ra (rk a)) b) = pm (kg (ra (rk a)) b) (o + b)
  rw [e2 k1 (lt g2) (lt hb), mul_one]; congr 2
  --> ⊢ … = X (pm (kg (ra (rk a)) b) (o + ra (rk a))) (pm (kg (ra (rk a)) b) (o + b))
  rcases k2 with ⟨u, v⟩ | ⟨u, v⟩ <;> rw [← u, ← v]
  --> u : ka (kk (ra (rk a)) b) = pm (kg (ra (rk a)) b) (o + ra (rk a))
  --> v : kb (kk (ra (rk a)) b) = pm (kg (ra (rk a)) b) (o + b)
  --> ⊢ … = X (ka (kk (ra (rk a)) b)) (kb (kk (ra (rk a)) b))
  · rfl
  --> u : kb (kk (ra (rk a)) b) = pm (kg (ra (rk a)) b) (o + ra (rk a))
  --> v : ka (kk (ra (rk a)) b) = pm (kg (ra (rk a)) b) (o + b)
  --> ⊢ … = X (kb (kk (ra (rk a)) b)) (ka (kk (ra (rk a)) b))
  · simp only [prim_l Φ (ka _)]; /-> ⊢ ∑ x ∈ range n, (∑ x_1 ∈ range n, prim Φ (kb (kk (ra (rk a)) b)) (ka (kk (ra (rk a)) b)) (o + x) (o + x_1) * C (o + x_1) s) * C (o + x) r = … -/ rfl
end BH
end
end

-- Module Two
def Two.Facts : Prop :=
  (((3 : ℕ) ≤ Numerics.«M») ∧ ((∀ «k» : ℕ, «k» < Numerics.«mK» → ((0 : ℝ) ≤ (Numerics.«ma» «k»))) ∧ (∀ «i» : ℕ, «i» < Numerics.«L» → (∀ «p» : ℕ, «p» < Numerics.«M» → ((«i» < Numerics.«nP») ∨ ((Numerics.«Cp» «i» «p») = (0 : ℝ))))))) ∧
  (∀ «P» : ℕ, «P» < Numerics.«M2» → … (the rest restates the numerics in Lean)
section
noncomputable section
namespace BH
open QM Numerics Finset Real
def chi (p : ℕ) := lc L gg fun a => Cp a p
@[fun_prop] theorem chi_trial (p) : Trial (chi p) := lc_trial
theorem chi_eq (B : Base.Facts) (T : Two.Facts) {p} (hp : p < M) : chi p = orbf 0 nP Cp p := by
  ext x; simp only [chi, orbf, lc, zero_add]; have := B.1.2.2
  --> x : Space;  this : nP + nU ≤ L
  --> ⊢ ∑ x_1 ∈ range L, Cp x_1 p * gg x_1 x = ∑ x_1 ∈ range nP, Cp x_1 p * gg x_1 x
  exact (sum_subset (by intro j; simp; omega) (fun j a b => by rw [(T.1.2.2 j (mem_range.1 a) p hp).resolve_left (by simpa using b), zero_mul])).symm
theorem sw_eq (n m Y A Z p q) : sw n m Y A Z p q = bil n m A (fun i => Y i p) (fun j => Z j q) := by simp only [sw, bil, mul_sum, mul_assoc]
theorem SP_eq (p q) : ∫ x, chi p x * chi q x = SP p q := by
  rw [chi, chi, int_lc2 (fun _ _ => by fun_prop), ← sw_eq]; simp only [Sm_eq]; /-> ⊢ sw L L Cp (fun i j => Sm i j) Cp p q = SP p q -/ rfl
theorem dvM {P} (h : P < M2) : P / M < M := Nat.div_lt_of_lt_mul h
theorem mdM {P} (h : P < M2) : P % M < M := Nat.mod_lt _ (Nat.zero_lt_of_lt (dvM h))
theorem sumM2 {V} [AddCommMonoid V] (f : ℕ → ℕ → ℕ → V) : ∑ P ∈ range M2, f P (P/M) (P%M) = ∑ p ∈ range M, ∑ q ∈ range M, f (p*M+q) p q := by
  rw [← sum_range_div_mod]; simp only [Nat.div_add_mod']; /-> ⊢ ∑ P ∈ range M2, f P (P / M) (P % M) = ∑ P ∈ range (M * M), f P (P / M) (P % M) -/ rfl
theorem gather (T : Two.Facts) {A B : Mt} (hA : ∀ P < M2, ∀ Q < M2, bk P ≠ bk Q → A P Q = 0) (hB : ∀ P < M2, ∀ Q < M2, bk P ≠ bk Q → B P Q = 0) {P Q} (hP : P < M2) (hQ : Q < M2) :
    (if bk P = bk Q then ∑ t ∈ range (bn (bk P)), A P (ix (bk P) t) * B Q (ix (bk P) t) else 0) = ∑ k ∈ range M2, A P k * B Q k := by
  have t1 := T.2.1; have t2 := T.2.2.1 _ (t1 P hP).1
  --> t1 : ∀ P < M2, bk P < 8 ∧ pl P < bn (bk P) ∧ ix (bk P) (pl P) = P
  --> t2 : ∀ t < bn (bk P), ix (bk P) t < M2 ∧ bk (ix (bk P) t) = bk P ∧ pl (ix (bk P) t) = t
  split_ifs with h
  --> h : bk P = bk Q
  --> ⊢ ∑ t ∈ range (bn (bk P)), A P (ix (bk P) t) * B Q (ix (bk P) t) = ∑ k ∈ range M2, A P k * B Q k
  · refine sum_bij_ne_zero (fun t _ _ => ix (bk P) t) (fun t a _ => mem_range.2 (t2 t (mem_range.1 a)).1) (fun t a _ u b _ e => ?_) (fun k a b => ?_) (fun _ _ _ => rfl)
    --> t : ℕ;  a : t ∈ range (bn (bk P));  x✝¹ : A P (ix (bk P) t) * B Q (ix (bk P) t) ≠ 0;  u : ℕ
    --> b : u ∈ range (bn (bk P));  x✝ : A P (ix (bk P) u) * B Q (ix (bk P) u) ≠ 0
    --> e : ix (bk P) t = ix (bk P) u  ⊢ t = u
    · rw [← (t2 t (mem_range.1 a)).2.2, e, (t2 u (mem_range.1 b)).2.2]
    --> k : ℕ;  a : k ∈ range M2;  b : A P k * B Q k ≠ 0
    --> ⊢ ∃ a, ∃ (_ : a ∈ range (bn (bk P))) (_ : A P (ix (bk P) a) * B Q (ix (bk P) a) ≠ 0), ix (bk P) a = k
    · rw [mem_range] at a
      --> a : k < M2
      have e : bk P = bk k := by by_contra e; /-> e : ¬bk P = bk k  ⊢ False -/ simp [hA P hP k a e] at b
      exact ⟨pl k, by simp [e, t1 k a], by rwa [e, (t1 k a).2.2], by simp [e, t1 k a]⟩
  --> h : ¬bk P = bk Q  ⊢ 0 = ∑ k ∈ range M2, A P k * B Q k
  · refine (sum_eq_zero fun k a => ?_).symm
    --> k : ℕ;  a : k ∈ range M2  ⊢ A P k * B Q k = 0
    rw [mem_range] at a
    --> a : k < M2
    by_cases e : bk P = bk k
    --> e : bk P = bk k
    · simp [hB Q hQ k a (by omega)]
    --> e : ¬bk P = bk k
    · simp [hA P hP k a e]
def mf (r : ℝ) : ℝ := ∑ k ∈ range mK, mc k * exp (-ma k * r^2)
theorem slow_g {E} [NormedAddCommGroup E] [NormedSpace ℝ E] [MeasurableSpace E] [BorelSpace E] {n} {c a : ℕ → ℝ} (h : ∀ k < n, 0 ≤ a k) {r : E → ℝ} (hr : Continuous r) :
    Slow fun x => ∑ k ∈ range n, c k * exp (-a k * r x ^ 2) :=
  .of_bounded (Continuous.measurable (by fun_prop)) (∑ k ∈ range n, |c k|) fun x => (abs_sum_le_sum_abs _ _).trans (sum_le_sum fun k hk => by
    --> ⊢ |c k * rexp (-a k * r x ^ 2)| ≤ |c k|
    have := h k (mem_range.1 hk)
    --> this : 0 ≤ a k
    rw [abs_mul, abs_exp]; /-> ⊢ |c k| * rexp (-a k * r x ^ 2) ≤ |c k| -/ exact mul_le_of_le_one_right (abs_nonneg _) (exp_le_one_iff.2 (by rw [neg_mul, neg_nonpos]; /-> ⊢ 0 ≤ a k * r x ^ 2 -/ positivity)))
def Km (x : Space) := mf ‖x‖
theorem Km_w (T : Two.Facts) : Weight Km := by have : Slow Km := slow_g T.1.2.1 continuous_norm; fun_prop
theorem erm_eq (T : Two.Facts) (a b c d) : int2 Km (gg a) (gg b) (gg c) (gg d) = erm a b c d := by
  have hs := add_pos (ps_pos a b) (ps_pos c d)
  --> hs : 0 < ps a b + ps c d
  rw [int2, gg_two (Km_w T), erm, ← d4_eq]; congr 1
  --> ⊢ ∫ (x : Space), Km (x - pct c d) * cl (ps a b + ps c d) (pct a b) x = mph (ps a b + ps c d) (‖pct a b - pct c d‖ ^ 2)
  simp only [Km, mf, sum_mul]; rw [integral_finsetSum]
  --> ⊢ ∑ i ∈ range mK, ∫ (a_1 : Space), mc i * rexp (-ma i * ‖a_1 - pct c d‖ ^ 2) * cl (ps a b + ps c d) (pct a b) a_1 = …
  · exact scg fun k hk => by simp only [mul_assoc (mc _), integral_const_mul, cl_gauss hs (T.1.2.1 k hk)]
  --> ⊢ ∀ i ∈ range mK, Integrable (fun x => mc i * rexp (-ma i * ‖x - pct c d‖ ^ 2) * cl (ps a b + ps c d) (pct a b) x) volume
  · intro k hk
    --> k : ℕ;  hk : k ∈ range mK
    --> ⊢ Integrable (fun x => mc k * rexp (-ma k * ‖x - pct c d‖ ^ 2) * cl (ps a b + ps c d) (pct a b) x) volume
    have h := slow_g (n := 1) (c := fun _ => mc k) (a := fun _ => ma k) (fun _ _ => T.1.2.1 k (mem_range.1 hk)) (r := fun x : Space => ‖x - pct c d‖) (by fun_prop)
    --> h : Slow fun x => ∑ k_1 ∈ range 1, mc k * rexp (-ma k * ‖x - pct c d‖ ^ 2)
    simp only [sum_range_one] at h
    --> h : Slow fun x => mc k * rexp (-ma k * ‖x - pct c d‖ ^ 2)
    exact (show ∀ F G : Space → ℝ, Slow F → Trial G → Integrable fun x => F x * G x by intros; fun_prop) _ _ h (cl_trial hs)
def tp (f g : Space → ℝ) (y : Config 2) := f (y 0) * g (y 1)
@[fun_prop] theorem tp_trial {f g} (hf : Trial f) (hg : Trial g) : Trial (tp f g) := by unfold tp; fun_prop
theorem bil_outer {n m} (a b x y : ℕ → ℝ) : bil n m (fun i j => a i * b j) x y = dt n a x * dt m b y := by simp only [bil, dt, sum_mul_sum]; /-> ⊢ ∑ x_1 ∈ range n, ∑ x_2 ∈ range m, x x_1 * (a x_1 * b x_2) * y x_2 = ∑ i ∈ range n, ∑ j ∈ range m, a i * x i * (b j * y j) -/ sring
theorem bazley (H : Gs.Facts) (B : Base.Facts) (T : Two.Facts) {w u : Config 2 → ℝ} (hw : Weight w) (h : ∀ y, 0 ≤ w y ∧ 1 ≤ Km (y 0 - y 1) * w y) (hu : Test u) :
    let Y := fun P => ∫ y, tp (chi (P/M)) (chi (P%M)) y * u y
    bil M2 M2 V0 Y Y + 2 * bil M2 L (fun P j => th P * lam j) Y (fun j => ∫ y, tp (gg j) (gg j) y * u y) ≤ ∫ y, w y * u y ^ 2 := by
  intro Y
  --> Y : ℕ → ℝ
  --> ⊢ (bil M2 M2 V0 Y Y + 2 * bil M2 L (fun P j => th P * lam j) Y fun j => ∫ (y : Config 2), tp (gg j) (gg j) y * u y) ≤ ∫ (y : Config 2), w y * u y ^ 2
  obtain ⟨K, hK⟩ : ∃ K : Config 2 → ℝ, K = fun y => Km (y 0 - y 1) := ⟨_, rfl⟩
  have sK : Slow K := hK ▸ slow_g T.1.2.1 (r := fun y : Config 2 => ‖y 0 - y 1‖) (by fun_prop)
  have I {f g a b} (_ : Trial f) (_ : Trial g) (_ : Trial a) (_ : Trial b) : ∫ y, K y * (tp f g y * tp a b y) = int2 Km f a g b := by
    rw [(integral_two_particles (by fun_prop)).1, hK]; /-> ⊢ ∫ (y : Space) (z : Space), (fun y => Km (y 0 - y 1)) ![y, z] * (tp f g ![y, z] * tp a b ![y, z]) = int2 Km f a g b -/ exact icg fun _ => icg fun _ => by simp [tp]; /-> x✝¹ x✝ : Space  ⊢ Km (x✝¹ - x✝) * (f x✝¹ * g x✝ * (a x✝¹ * b x✝)) = f x✝¹ * a x✝¹ * (g x✝ * b x✝) * Km (x✝¹ - x✝) -/ ring
  let x := mv M2 (fun i j => Xt j i) Y
  let c := dt M2 th Y
  have key (F R : Config 2 → ℝ) (_ : Trial F) (_ : Trial R) : 2 * (∫ y, F y * u y) + 2 * c * (∫ y, R y * u y) - (∫ y, K y * (F y * F y)) - 2 * c * (∫ y, K y * (R y * F y)) - c^2 * ∫ y, K y * (R y * R y) ≤ ∫ y, w y * u y ^ 2 := by
    have : ∫ y, (2 * (F y * u y) + 2 * c * (R y * u y) - K y * (F y * F y) - 2 * c * (K y * (R y * F y)) - c^2 * (K y * (R y * R y))) ≤ ∫ y, w y * u y ^ 2 := by
      refine integral_mono (by fun_prop) (by fun_prop) fun y => ?_
      --> y : Config 2  ⊢ … ≤ w y * u y ^ 2
      obtain ⟨a, b⟩ := h y; rw [← congrFun hK y] at b
      --> a : 0 ≤ w y;  b : 1 ≤ K y * w y
      have p : 0 < w y := a.lt_of_ne fun e => by rw [← e] at b; /-> b : 1 ≤ K y * 0;  e : 0 = w y  ⊢ False -/ linarith
      refine le_of_mul_le_mul_left ?_ p
      --> ⊢ w y * (… - c ^ 2 * (K y * (R y * R y))) ≤ w y * (w y * u y ^ 2)
      nlinarith [sq_nonneg (w y * u y - (F y + c * R y)), mul_le_mul_of_nonneg_right b (sq_nonneg (F y + c * R y))]
    isplit at this; /-> this : ((((2 * ∫ (a : Config 2), F a * u a) + 2 * c * ∫ (a : Config 2), R a * u a) - ∫ (a : Config 2), K a * (F a * F a)) - 2 * c * ∫ (a : Config 2), K a * (R a * F a)) - c ^ 2 * ∫ (a : Config 2), K a * (R a * R a) ≤ ∫ (y : Config 2), w y * u y ^ 2 -/ exact this
  have := key (lc M2 (fun P => tp (chi (P/M)) (chi (P%M))) x) (lc L (fun j => tp (gg j) (gg j)) lam) (by unfold lc; fun_prop) (by unfold lc; /-> ⊢ Trial fun r => ∑ j ∈ range L, lam j * (fun j => tp (gg j) (gg j)) j r -/ fun_prop)
  rw [int_lc (fun _ => by fun_prop), int_lc (fun _ => by fun_prop), int_lc3 (fun _ _ => by fun_prop), int_lc3 (fun _ _ => by fun_prop), int_lc3 (fun _ _ => by fun_prop)] at this
  simp only [I, chi_trial, gg_trial, erm_eq T] at this
  --> this : ((2 * dt M2 x fun i => ∫ (r : Config 2), tp (chi (i / M)) (chi (i % M)) r * u r) + 2 * c * dt L lam fun i => ∫ (r : Config 2), tp (gg i) (gg i) r * u r) - bil M2 M2 (fun i j => int2 Km (chi (i / M)) (chi (j / M)) (chi (i % M)) (chi (j % M))) x x - 2 * c * bil L M2 (fun i j => int2 Km (gg i) (chi (j / M)) (gg i) (chi (j % M))) lam x - c ^ 2 * bil L L (fun i j => erm i j i j) lam lam ≤ ∫ (y : Config 2), w y * u y ^ 2
  have e1 : bil M2 M2 (fun P Q => int2 Km (chi (P/M)) (chi (Q/M)) (chi (P%M)) (chi (Q%M))) x x = bil M2 M2 mP x x := bil_cg fun P hP Q hQ => by
    --> P : ℕ;  hP : P < M2;  Q : ℕ;  hQ : Q < M2
    --> ⊢ int2 Km (chi (P / M)) (chi (Q / M)) (chi (P % M)) (chi (Q % M)) = mP P Q
    obtain ⟨-, -, -, b, h1, h2, h3, -⟩ := id T
    --> b : 0 + nP ≤ NT ∧ ∀ g < 8, ∀ i < nP, 0 ≤ pm g (0 + i) ∧ pm g (0 + i) < 0 + nP
    --> h1 : ∀ g < 8, ∀ a < nP, ∀ p < M, Cp (pm g (0 + a)) p = psg g p * Cp (0 + a) p
    --> h2 : ∀ a < nP, ∀ b < nP, pkg a b < 8 ∧ pkk a b < pnk ∧ (pka (pkk a b) = pm (pkg a b) (0 + a) ∧ pkb (pkk a b) = pm (pkg a b) (0 + b) ∨ pkb (pkk a b) = pm (pkg a b) (0 + a) ∧ pka (pkk a b) = pm (pkg a b) (0 + b))
    --> h3 : ∀ a < nP, prg a < 8 ∧ pra (prk a) < nP ∧ 0 + pra (prk a) = pm (prg a) (0 + a)
    simp only [chi_eq B T, dvM, mdM, hP, hQ, int2_t4 (Km_w T), erm_eq T]
    --> ⊢ t4 0 nP Cp (fun a b c d => erm a b c d) (P / M) (Q / M) (P % M) (Q % M) = mP P Q
    exact (eri_ok H mph b h1 h2 h3 (dvM hP) (dvM hQ) (mdM hP) (mdM hQ)).symm
  have zX : ∀ P < M2, ∀ Q < M2, bk P ≠ bk Q → Xt P Q = 0 := fun _ _ _ _ h => if_neg h
  have e2 : bil M2 M2 Zt Y Y = bil M2 M2 mP x x := by
    rw [← bil_sw]; refine bil_cg fun P hP Q hQ => (gather T zX (B := Yt) (fun _ _ _ _ h => if_neg h) hP hQ).trans (scg fun k hk => ?_)
    --> P : ℕ;  hP : P < M2;  Q : ℕ;  hQ : Q < M2;  k : ℕ;  hk : k < M2
    --> ⊢ Xt P k * Yt Q k = (fun i j => Xt j i) k P * ∑ l ∈ range M2, mP k l * (fun i j => Xt j i) l Q
    congr 1; /-> ⊢ Yt Q k = ∑ l ∈ range M2, mP k l * (fun i j => Xt j i) l Q -/ exact (gather T zX (B := mP) (fun P a Q b h => (T.2.2.2.2.2.2.2.1 P a Q b).resolve_left h) hQ hk).trans (by sring)
  have e3 : bil L L (fun i j => erm i j i j) lam lam = rho := scg fun i _ => scg fun j _ => by split_ifs with h; rw [mul_right_comm, h, zero_mul]; /-> i : ℕ;  x✝¹ : i < L;  j : ℕ;  x✝ : j < L;  h : ¬lam i * lam j = 0  ⊢ lam i * (fun i j => erm i j i j) i j * lam j = lam i * erm i j i j * lam j -/ rfl
  have e4 : bil L M2 (fun j Q => int2 Km (gg j) (chi (Q/M)) (gg j) (chi (Q%M))) lam x = dt M2 m2 Y := by
    trans dt M2 m1 x
    --> ⊢ bil L M2 (fun j Q => int2 Km (gg j) (chi (Q / M)) (gg j) (chi (Q % M))) lam x = dt M2 m1 x
    · rw [bil, sum_comm]; refine scg fun Q hQ => ?_
      --> Q : ℕ;  hQ : Q < M2
      --> ⊢ ∑ x_1 ∈ range L, lam x_1 * int2 Km (gg x_1) (chi (Q / M)) (gg x_1) (chi (Q % M)) * x Q = m1 Q * x Q
      rw [← sum_mul]; congr 1
      --> ⊢ ∑ i ∈ range L, lam i * int2 Km (gg i) (chi (Q / M)) (gg i) (chi (Q % M)) = m1 Q
      have z (a b : ℝ) : (if a = 0 then 0 else a * b) = a * b := by split_ifs <;> simp [*]
      simp only [chi_eq B T, dvM hQ, mdM hQ, int2_r (Km_w T), gg_trial, erm_eq T, m1, m0, z, tf, zero_add, mul_sum, sum_mul]
      --> ⊢ ∑ x ∈ range L, ∑ x_1 ∈ range nP, ∑ i ∈ range nP, lam x * (erm x x_1 x i * Cp i (Q % M) * Cp x_1 (Q / M)) = ∑ x ∈ range nP, ∑ x_1 ∈ range nP, ∑ i ∈ range L, Cp x (Q / M) * (lam i * erm i x i x_1) * Cp x_1 (Q % M)
      rw [sum_comm]; refine scg fun _ _ => ?_; rw [sum_comm]; /-> x✝ : x✝¹ < nP  ⊢ ∑ y ∈ range nP, ∑ x ∈ range L, lam x * (erm x x✝¹ x y * Cp y (Q % M) * Cp x✝¹ (Q / M)) = ∑ x ∈ range nP, ∑ i ∈ range L, Cp x✝¹ (Q / M) * (lam i * erm i x✝¹ i x) * Cp x (Q % M) -/ sring
    --> ⊢ dt M2 m1 x = dt M2 m2 Y
    · rw [← bil_dt, bil_tr, bil_dt, dt_comm]; /-> ⊢ dt M2 (mv M2 Xt m1) Y = dt M2 m2 Y -/ rfl
  have e5 : dt M2 x Y = bil M2 M2 Xt Y Y := by rw [dt_comm, ← bil_dt, bil_tr]
  rw [e1, e3, e4, e5] at this
  --> this : (2 * bil M2 M2 Xt Y Y + …) - bil M2 M2 mP x x - 2 * c * dt M2 m2 Y - c ^ 2 * rho ≤ ∫ (y : Config 2), w y * u y ^ 2
  unfold V0; simp only [bil_sub, bil_mul, bil_outer, e2]; simp only [c] at this; /-> this : (2 * bil M2 M2 Xt Y Y + 2 * dt M2 th Y * …) - bil M2 M2 mP x x - 2 * dt M2 th Y * dt M2 m2 Y - dt M2 th Y ^ 2 * rho ≤ ∫ (y : Config 2), w y * u y ^ 2  ⊢ 2 * bil M2 M2 Xt Y Y - bil M2 M2 mP x x - 2 * (dt M2 th Y * dt M2 m2 Y) - rho * (dt M2 th Y * dt M2 th Y) + 2 * (dt M2 th Y * dt L lam …) ≤ ∫ (y : Config 2), w y * u y ^ 2 -/ linarith

open Fock
def tr (n m : ℕ) (A G : Mt) : ℝ := ∑ i ∈ range n, ∑ j ∈ range m, A i j * G i j
section
variable {n m : ℕ} {A B G : Mt} {s : ℝ}
theorem tr_add : tr n m (fun i j => A i j + B i j) G = tr n m A G + tr n m B G := by simp [tr, add_mul, sum_add_distrib]
theorem tr_sub : tr n m (fun i j => A i j - B i j) G = tr n m A G - tr n m B G := by simp [tr, sub_mul]
theorem tr_mul : tr n m (fun i j => s * A i j) G = s * tr n m A G := by simp only [tr, mul_sum]; sring
theorem tr_div : tr n m (fun i j => A i j / s) G = tr n m A G / s := by simp only [tr, sum_div]; /-> ⊢ ∑ x ∈ range n, ∑ x_1 ∈ range m, A x x_1 / s * G x x_1 = ∑ x ∈ range n, ∑ i ∈ range m, A x i * G x i / s -/ sring
theorem tr_comm : tr n m A G = tr n m G A := by simp only [tr, mul_comm]
theorem tr_add' : tr n m G (fun i j => A i j + B i j) = tr n m G A + tr n m G B := by simp only [tr, mul_add, sum_add_distrib]
theorem tr_inner (a b : ℕ → ℝ) (u v : ℕ → Fock) : tr n m (fun i j => a i * b j) (fun i j => inner ℝ (u i) (v j)) = ∑ j ∈ range m, b j * inner ℝ (∑ i ∈ range n, a i • u i) (v j) := by
  simp only [tr, sum_inner, real_inner_smul_left, mul_sum]; rw [sum_comm]; /-> ⊢ ∑ y ∈ range m, ∑ x ∈ range n, a x * b y * inner ℝ (u x) (v y) = ∑ x ∈ range m, ∑ i ∈ range n, b x * (a i * inner ℝ (u i) (v x)) -/ sring
end
theorem tail (T : Two.Facts) (Ψ b : Fock) (s t : ℕ) : 0 ≤ tr L L XT (fun i j => inner ℝ (destroy s (gg i) Ψ) (destroy s (gg j) Ψ)) +
    2 * tr L L R1 (fun i j => inner ℝ b (destroy t (gg j) (destroy s (gg i) Ψ))) + tau * inner ℝ b b := by
  have P := T.2.2.2.2.2.2.2.2.2.1
  --> P : psd (L + L) fun i j => if i < L then if j < L then XT i j else R1 i (j - L) else if j < L then R1 j (i - L) else XS (i - L) (j - L)
  have K (u z : ℕ → Fock) : 0 ≤ tr L L XT (fun i j => inner ℝ (u i) (u j)) + 2 * tr L L R1 (fun i j => inner ℝ (z j) (u i)) + tr L L XS (fun i j => inner ℝ (z i) (z j)) := by
    have := Fock.sum_inner_nonneg P fun i => if i < L then u i else z (i-L)
    --> this : 0 ≤ ∑ i ∈ range (L + L), ∑ j ∈ range (L + L), (if i < L then if j < L then XT i j else R1 i (j - L) else if j < L then R1 j (i - L) else XS (i - L) (j - L)) * inner ℝ (if i < L then u i else z (i - L)) (if j < L then u j else z (j - L))
    have l (i) (h : i ∈ range L) : i < L := mem_range.1 h
    simp +contextual only [sum_range_add, sum_add_distrib, l, if_true, add_lt_iff_neg_left, Nat.not_lt_zero, if_false, Nat.add_sub_cancel_left, real_inner_comm (z _) (u _)] at this
    --> this : 0 ≤ ∑ x ∈ range L, ∑ x_1 ∈ range L, XT x x_1 * inner ℝ (u x) (u x_1) + ∑ x ∈ range L, ∑ x_1 ∈ range L, R1 x_1 x * inner ℝ (z x) (u x_1) + (∑ x ∈ range L, ∑ x_1 ∈ range L, R1 x x_1 * inner ℝ (z x_1) (u x) + ∑ x ∈ range L, ∑ x_1 ∈ range L, XS x x_1 * inner ℝ (z x) (z x_1))
    rw [sum_comm (f := fun i j => R1 j i * _)] at this; simp only [tr]; /-> this : 0 ≤ … + ∑ y ∈ range L, ∑ x ∈ range L, R1 y x * inner ℝ (z x) (u y) + …  ⊢ 0 ≤ ∑ x ∈ range L, ∑ x_1 ∈ range L, XT x x_1 * inner ℝ (u x) (u x_1) + 2 * ∑ x ∈ range L, ∑ x_1 ∈ range L, R1 x x_1 * inner ℝ (z x_1) (u x) + ∑ x ∈ range L, ∑ x_1 ∈ range L, XS x x_1 * inner ℝ (z x) (z x_1) -/ linarith
  have a := K (fun i => destroy s (gg i) Ψ) (fun j => create t (gg j) b)
  --> a : 0 ≤ ((tr L L XT fun i j => inner ℝ ((destroy s (gg i)) Ψ) ((destroy s (gg j)) Ψ)) + 2 * tr L L R1 fun i j => inner ℝ ((create t (gg j)) b) ((destroy s (gg i)) Ψ)) + tr L L XS fun i j => inner ℝ ((create t (gg i)) b) ((create t (gg j)) b)
  have c := K (fun _ => 0) (fun j => destroy t (gg j) b)
  --> c : 0 ≤ ((tr L L XT fun i j => inner ℝ 0 0) + 2 * tr L L R1 fun i j => inner ℝ ((destroy t (gg j)) b) 0) + tr L L XS fun i j => inner ℝ ((destroy t (gg i)) b) ((destroy t (gg j)) b)
  have e (i j) : inner ℝ b (destroy t (gg i) (create t (gg j) b)) = Sm i j * inner ℝ b b - inner ℝ (destroy t (gg i) b) (destroy t (gg j) b) := by
    rw [destroy_create _ _ _ (gg_trial _).rapid (gg_trial _).rapid, real_inner_comm, inner_sub_left, inner_create, real_inner_smul_left, if_pos rfl, Sm_eq]
  simp only [inner_create, e] at a
  --> a : 0 ≤ (… + 2 * tr L L R1 fun i j => inner ℝ b ((destroy t (gg j)) ((destroy s (gg i)) Ψ))) + tr L L XS fun i j => Sm i j * inner ℝ b b - inner ℝ ((destroy t (gg i)) b) ((destroy t (gg j)) b)
  simp only [tr, inner_zero_right, mul_zero, sum_const_zero, mul_sub, sum_sub_distrib, ← mul_assoc, ← sum_mul, tau] at a c ⊢
  --> a : 0 ≤ ∑ x ∈ range L, ∑ x_1 ∈ range L, XT x x_1 * inner ℝ ((destroy s (gg x)) Ψ) ((destroy s (gg x_1)) Ψ) + 2 * ∑ x ∈ range L, ∑ x_1 ∈ range L, R1 x x_1 * inner ℝ b ((destroy t (gg x_1)) ((destroy s (gg x)) Ψ)) + ((∑ i ∈ range L, ∑ i_1 ∈ range L, XS i i_1 * Sm i i_1) * inner ℝ b b - ∑ x ∈ range L, ∑ x_1 ∈ range L, XS x x_1 * inner ℝ ((destroy t (gg x)) b) ((destroy t (gg x_1)) b))
  --> c : 0 ≤ 0 + 0 + ∑ x ∈ range L, ∑ x_1 ∈ range L, XS x x_1 * inner ℝ ((destroy t (gg x)) b) ((destroy t (gg x_1)) b)
  --> ⊢ 0 ≤ ∑ x ∈ range L, ∑ x_1 ∈ range L, XT x x_1 * inner ℝ ((destroy s (gg x)) Ψ) ((destroy s (gg x_1)) Ψ) + 2 * ∑ x ∈ range L, ∑ x_1 ∈ range L, R1 x x_1 * inner ℝ b ((destroy t (gg x_1)) ((destroy s (gg x)) Ψ)) + (∑ i ∈ range L, ∑ j ∈ range L, XS i j * Sm i j) * inner ℝ b b
  linarith
def g1 (ψ : Config 6 → ℝ) (F : ℕ → Space → ℝ) : Mt := fun i j => spinRdm₁ 3 ψ 0 (F i) (F j) + spinRdm₁ 3 ψ 1 (F i) (F j)
def g2 (ψ : Config 6 → ℝ) : Mt := fun P Q => ∑ s ∈ range 2, ∑ t ∈ range 2, spinRdm₂ 3 ψ s t (chi (P/M)) (chi (P%M)) (chi (Q/M)) (chi (Q%M))
theorem two (H : Gs.Facts) (B : Base.Facts) (T : Two.Facts) {w : Config 2 → ℝ} (hw : Weight w) (h : ∀ y, 0 ≤ w y ∧ 1 ≤ Km (y 0 - y 1) * w y) {ψ : Config 6 → ℝ} (hψ : Test ψ) (hP : Pauli 3 ψ) :
    tr M2 M2 Ve (g2 ψ) ≤ 2 * tr L L XT (g1 ψ gg) + ∑ i, ∑ j ∈ Iio i, ((∫ x, w ![x i, x j] * ψ x ^ 2) + ∫ x, w ![x j, x i] * ψ x ^ 2) := by
  rw [sum_pairs_by_spin 3 fun i j => ∫ x, w ![x i, x j] * ψ x ^ 2]
  --> ⊢ tr M2 M2 Ve (g2 ψ) ≤ 2 * tr L L XT (g1 ψ gg) + ∑ s ∈ range 2, ∑ t ∈ range 2, ∑ i with spin 3 i = s, ∑ j with spin 3 j = t ∧ j ≠ i, ∫ (x : Config 6), w ![x i, x j] * ψ x ^ 2
  let Ψ := embed 3 ψ
  let A (s t P) := destroy t (chi (P%M)) (destroy s (chi (P/M)) Ψ)
  let b (s t) := ∑ P ∈ range M2, th P • A s t P
  let W (s t) : Mt := fun i j => inner ℝ (b s t) (destroy t (gg j) (destroy s (gg i) Ψ))
  have rc (p) := (chi_trial p).rapid; have rg (p) := (gg_trial p).rapid
  --> rc : ∀ (p : ℕ), Rapid (chi p);  rg : ∀ (p : ℕ), Rapid (gg p)
  have bs (s t) : b s t = -b t s := by
    simp only [b, A]
    --> ⊢ ∑ x ∈ range M2, th x • (destroy t (chi (x % M))) ((destroy s (chi (x / M))) Ψ) = -∑ x ∈ range M2, th x • (destroy s (chi (x % M))) ((destroy t (chi (x / M))) Ψ)
    rw [sumM2 fun P p q => th P • destroy t (chi q) (destroy s (chi p) Ψ), sumM2 fun P p q => th P • destroy s (chi q) (destroy t (chi p) Ψ), sum_comm]
    --> ⊢ ∑ y ∈ range M, ∑ x ∈ range M, th (x * M + y) • (destroy t (chi y)) ((destroy s (chi x)) Ψ) = -∑ p ∈ range M, ∑ q ∈ range M, th (p * M + q) • (destroy s (chi q)) ((destroy t (chi p)) Ψ)
    simp only [← sum_neg_distrib]; refine sum_congr rfl fun p hp => sum_congr rfl fun q hq => ?_
    --> p : ℕ;  hp : p ∈ range M;  q : ℕ;  hq : q ∈ range M
    --> ⊢ th (q * M + p) • (destroy t (chi p)) ((destroy s (chi q)) Ψ) = -(th (p * M + q) • …)
    rw [T.2.2.2.2.2.2.2.2.1 p (mem_range.1 hp) q (mem_range.1 hq), destroy_destroy, smul_neg]
  have b0 (s) : b s s = 0 := by have := bs s s; rw [eq_neg_iff_add_eq_zero, ← two_smul ℝ] at this; /-> this : 2 • b s s = 0 -/ simpa using this
  have Ws (s t) : tr L L (fun i j => XN j i) (W s t) = tr L L XN (W t s) := by
    rw [tr, sum_comm]; refine scg fun i _ => scg fun j _ => ?_
    --> i : ℕ;  x✝¹ : i < L;  j : ℕ;  x✝ : j < L  ⊢ XN i j * W s t j i = XN i j * W t s i j
    simp only [W]; /-> ⊢ XN i j * inner ℝ (b s t) ((destroy t (gg i)) ((destroy s (gg j)) Ψ)) = XN i j * inner ℝ (b t s) ((destroy s (gg j)) ((destroy t (gg i)) Ψ)) -/ rw [bs, destroy_destroy, inner_neg_neg]
  have K (s t) : tr M2 M2 Ve (fun P Q => inner ℝ (A s t P) (A s t Q)) + 4 * (tr L L R1 (W s t) - tr L L XN (W s t) + tr L L XN (W t s)) + 2 * tau * inner ℝ (b s t) (b s t) ≤
      ∑ i with spin 3 i = s, ∑ j with spin 3 j = t ∧ j ≠ i, ∫ x, w ![x i, x j] * ψ x ^ 2 := by
    refine le_of_eq_of_le ?_ (lift_pairs (I := (range M2).disjSum (range L)) (M := Sum.elim (fun P => Sum.elim (V0 P) fun j => 2 * (th P * lam j)) fun _ _ => 0)
      (f := Sum.elim (fun P => chi (P/M)) gg) (g := Sum.elim (fun P => chi (P%M)) gg) s t hP hψ hw (by rintro (a|a) _ <;> simp [rc, rg]) fun u hu _ => le_of_eq_of_le ?_ (bazley H B T hw h hu))
    --> ⊢ … = ∑ a ∈ (range M2).disjSum (range L), ∑ b ∈ (range M2).disjSum (range L), Sum.elim (fun P => Sum.elim (V0 P) fun j => 2 * (th P * lam j)) (fun x x_1 => 0) a b * spinRdm₂ 3 ψ s t (Sum.elim (fun P => chi (P / M)) gg a) (Sum.elim (fun P => chi (P % M)) gg a) (Sum.elim (fun P => chi (P / M)) gg b) (Sum.elim (fun P => chi (P % M)) gg b)
    all_goals simp only [sum_disjSum, Sum.elim_inl, Sum.elim_inr, zero_mul, sum_const_zero, add_zero, sum_add_distrib]
    swap
    --> u : (Fin 2 → Space) → ℝ;  hu : Test u;  x✝ : s = t → Pauli 2 u  ⊢ (long)
    · simp only [bil, tp, mul_sum]; congr 1 <;> sring
    --> ⊢ … = ∑ x ∈ range M2, ∑ x_1 ∈ range M2, V0 x x_1 * spinRdm₂ 3 ψ s t (chi (x / M)) (chi (x % M)) (chi (x_1 / M)) (chi (x_1 % M)) + ∑ x ∈ range M2, ∑ x_1 ∈ range L, 2 * (th x * lam x_1) * spinRdm₂ 3 ψ s t (chi (x / M)) (chi (x % M)) (gg x_1) (gg x_1)
    simp only [← inner_destroy₂ s t hP hψ.rapid, rc, rg]
    --> ⊢ … = ∑ x ∈ range M2, ∑ x_1 ∈ range M2, V0 x x_1 * inner ℝ ((destroy t (chi (x % M))) ((destroy s (chi (x / M))) (embed 3 ψ))) ((destroy t (chi (x_1 % M))) ((destroy s (chi (x_1 / M))) (embed 3 ψ))) + ∑ x ∈ range M2, ∑ x_1 ∈ range L, 2 * (th x * lam x_1) * inner ℝ ((destroy t (chi (x % M))) ((destroy s (chi (x / M))) (embed 3 ψ))) ((destroy t (gg x_1)) ((destroy s (gg x_1)) (embed 3 ψ)))
    change _ = tr M2 M2 V0 (fun P Q => inner ℝ (A s t P) (A s t Q)) + tr M2 L (fun P j => 2 * (th P * lam j)) (fun P j => inner ℝ (A s t P) (destroy t (gg j) (destroy s (gg j) Ψ)))
    --> ⊢ … = (tr M2 M2 V0 fun P Q => inner ℝ (A s t P) (A s t Q)) + tr M2 L (fun P j => 2 * (th P * lam j)) fun P j => inner ℝ (A s t P) ((destroy t (gg j)) ((destroy s (gg j)) Ψ))
    have e1 : tr L L (fun i j => if i = j then lam i else 0) (W s t) = ∑ j ∈ range L, lam j * W s t j j := scg fun i hi => by simp [hi]
    have e2 : tr L L rL (W s t) = ∑ Q ∈ range M2, rP (Q/M) (Q%M) * inner ℝ (b s t) (A s t Q) := by
      rw [sumM2 fun _ p q => rP p q * inner ℝ (b s t) (destroy t (chi q) (destroy s (chi p) Ψ))]
      --> ⊢ tr L L rL (W s t) = ∑ p ∈ range M, ∑ q ∈ range M, rP p q * inner ℝ (b s t) ((destroy t (chi q)) ((destroy s (chi p)) Ψ))
      unfold chi lc
      --> ⊢ tr L L rL (W s t) = ∑ p ∈ range M, ∑ q ∈ range M, rP p q * inner ℝ (b s t) ((destroy t fun r => ∑ j ∈ range L, (fun a => Cp a q) j * gg j r) ((destroy s fun r => ∑ j ∈ range L, (fun a => Cp a p) j * gg j r) Ψ))
      simp only [destroy_sum _ _ (fun a _ => rg a), map_sum, map_smul, inner_sum, real_inner_smul_right, tr, rL, rLh, Ct, W, mul_sum, sum_mul, smul_sum]
      --> ⊢ ∑ x ∈ range L, ∑ x_1 ∈ range L, ∑ x_2 ∈ range M, ∑ i ∈ range M, Cp x x_2 * (rP x_2 i * Cp x_1 i) * inner ℝ (b s t) ((destroy t (gg x_1)) ((destroy s (gg x)) Ψ)) = ∑ x ∈ range M, ∑ x_1 ∈ range M, ∑ x_2 ∈ range L, ∑ i ∈ range L, rP x x_1 * (Cp x_2 x_1 * (Cp i x * inner ℝ (b s t) ((destroy t (gg x_2)) ((destroy s (gg i)) Ψ))))
      rw [sum_comm_cycle]; refine scg fun _ _ => ?_; rw [sum_comm_cycle]; /-> x✝ : x✝¹ < M  ⊢ ∑ z ∈ range M, ∑ x ∈ range L, ∑ y ∈ range L, Cp x x✝¹ * (rP x✝¹ z * Cp y z) * inner ℝ (b s t) ((destroy t (gg y)) ((destroy s (gg x)) Ψ)) = ∑ x ∈ range M, ∑ x_1 ∈ range L, ∑ i ∈ range L, rP x✝¹ x * (Cp x_1 x * (Cp i x✝¹ * inner ℝ (b s t) ((destroy t (gg x_1)) ((destroy s (gg i)) Ψ)))) -/ first | (sring; done) | (refine scg fun _ _ => ?_; rw [sum_comm]; sring)
    have e3 : inner ℝ (b s t) (b s t) = ∑ Q ∈ range M2, th Q * inner ℝ (b s t) (A s t Q) := by simp only [← real_inner_smul_right, ← inner_sum]; /-> ⊢ inner ℝ (b s t) (b s t) = inner ℝ (b s t) (∑ i ∈ range M2, th i • A s t i) -/ rfl
    unfold Ve R1; simp only [tr_add, tr_sub, tr_mul, tr_div, tr_inner, Ws, e1, e2, e3]
    simp only [W, b]; ring
  have z (s X) : tr L L X (W s s) = 0 := by simp [tr, W, b0]
  have k0 := K 0 0; have k1 := K 1 1
  --> k0 : (tr M2 M2 Ve fun P Q => inner ℝ (A 0 0 P) (A 0 0 Q)) + 4 * (tr L L R1 (W 0 0) - tr L L XN (W 0 0) + tr L L XN (W 0 0)) + 2 * tau * inner ℝ (b 0 0) (b 0 0) ≤ ∑ i with spin 3 i = 0, ∑ j with spin 3 j = 0 ∧ j ≠ i, ∫ (x : Config 6), w ![x i, x j] * ψ x ^ 2
  --> k1 : (tr M2 M2 Ve fun P Q => inner ℝ (A 1 1 P) (A 1 1 Q)) + 4 * (tr L L R1 (W 1 1) - tr L L XN (W 1 1) + tr L L XN (W 1 1)) + 2 * tau * inner ℝ (b 1 1) (b 1 1) ≤ ∑ i with spin 3 i = 1, ∑ j with spin 3 j = 1 ∧ j ≠ i, ∫ (x : Config 6), w ![x i, x j] * ψ x ^ 2
  simp only [z, b0, inner_zero_left] at k0 k1
  --> k0 : … + 4 * (0 - 0 + 0) + 2 * tau * 0 ≤ …;  k1 : … + 4 * (0 - 0 + 0) + 2 * tau * 0 ≤ …
  unfold g1 g2
  --> ⊢ (tr M2 M2 Ve fun P Q => ∑ s ∈ range 2, ∑ t ∈ range 2, spinRdm₂ 3 ψ s t (chi (P / M)) (chi (P % M)) (chi (Q / M)) (chi (Q % M))) ≤ (2 * tr L L XT fun i j => spinRdm₁ 3 ψ 0 (gg i) (gg j) + spinRdm₁ 3 ψ 1 (gg i) (gg j)) + …
  simp only [sum2, tr_add', ← inner_destroy₂ _ _ hP hψ.rapid, ← inner_destroy₁ _ hP hψ.rapid, rc, rg]
  have t1 := tail T Ψ (b 0 1) 0 1; have t2 := tail T Ψ (b 1 0) 1 0; have k2 := K 0 1; have k3 := K 1 0
  --> t1 : 0 ≤ ((tr L L XT fun i j => inner ℝ ((destroy 0 (gg i)) Ψ) ((destroy 0 (gg j)) Ψ)) + 2 * tr L L R1 fun i j => inner ℝ (b 0 1) ((destroy 1 (gg j)) ((destroy 0 (gg i)) Ψ))) + tau * inner ℝ (b 0 1) (b 0 1)
  --> t2 : 0 ≤ ((tr L L XT fun i j => inner ℝ ((destroy 1 (gg i)) Ψ) ((destroy 1 (gg j)) Ψ)) + 2 * tr L L R1 fun i j => inner ℝ (b 1 0) ((destroy 0 (gg j)) ((destroy 1 (gg i)) Ψ))) + tau * inner ℝ (b 1 0) (b 1 0)
  --> k2 : (tr M2 M2 Ve fun P Q => inner ℝ (A 0 1 P) (A 0 1 Q)) + 4 * (tr L L R1 (W 0 1) - tr L L XN (W 0 1) + tr L L XN (W 1 0)) + 2 * tau * inner ℝ (b 0 1) (b 0 1) ≤ ∑ i with spin 3 i = 0, ∑ j with spin 3 j = 1 ∧ j ≠ i, ∫ (x : Config 6), w ![x i, x j] * ψ x ^ 2
  --> k3 : (tr M2 M2 Ve fun P Q => inner ℝ (A 1 0 P) (A 1 0 Q)) + 4 * (tr L L R1 (W 1 0) - tr L L XN (W 1 0) + tr L L XN (W 0 1)) + 2 * tau * inner ℝ (b 1 0) (b 1 0) ≤ ∑ i with spin 3 i = 1, ∑ j with spin 3 j = 0 ∧ j ≠ i, ∫ (x : Config 6), w ![x i, x j] * ψ x ^ 2
  --> ⊢ (long)
  simp only [A, W, Ψ] at k0 k1 k2 k3 t1 t2; linarith
end BH
end
end

-- Module Ex
section
noncomputable section
namespace BH
open QM Numerics Finset FockSpace Fock SpinOrbitals
theorem exists_md {N up n : ℕ} (σ : ℕ → ℕ) {f : ℕ → Space → ℝ} (hup : up ≤ N) (hf : ∀ p < n, Rapid (f p))
    (h : psd n fun p q => δ p q - δ (σ p) (σ q) * ∫ y, f p y * f q y) :
    ∃ F : ℕ → Label × Space → ℝ, (∀ p, Tame (F p)) ∧ ∀ ψ : Config N → ℝ, Pauli up ψ → Rapid ψ → ∫ x, ψ x ^ 2 = 1 →
    ∃ m : QM.SpinOrbitals σ (spinCount N up), m.Ψ = embed up ψ ∧ (∀ p, m.a p = remove (F p)) ∧
      (∀ p < n, ∀ q < n, σ p = σ q → m.γ p q = spinRdm₁ up ψ (σ p) (f p) (f q)) ∧
      ∀ p < n, ∀ q < n, ∀ r < n, ∀ s < n, σ p = σ r → σ q = σ s →
        m.Γ p q r s = spinRdm₂ up ψ (σ p) (σ q) (f p) (f q) (f r) (f s) := …  -- left out, as it's much like another proof


def AL (a : ℕ → Module.End ℝ Fock) : List ℕ → Module.End ℝ Fock
  | [] => 1
  | k :: l => a k * AL a l
def ell (F : ℕ → Label × Space → ℝ) (ψ : Config 6 → ℝ) : ℝ := (AL (fun p => remove (F p)) (List.range 6) (embed 3 ψ)).part 0 default
theorem ell_lin (F) {u v : Config 6 → ℝ} (hu : Rapid u) (hv : Rapid v) (a b : ℝ) : ell F (fun x => a * u x + b * v x) = a * ell F u + b * ell F v := by
  have : embed 3 (fun x => a * u x + b * v x) = a • embed 3 u + b • embed 3 v := by
    ext n z
    --> n : ℕ;  z : Fin n → Label × Space
    --> ⊢ Vec.part (embed 3 fun x => a * u x + b * v x) n z = Vec.part (a • embed 3 u + b • embed 3 v) n z
    simp only [embed, part_add, part_smul, part_place (tame hu), part_place (tame hv), part_place (tame (show Rapid fun x => a * u x + b * v x by fun_prop))]
    --> ⊢ (√(symmetries 6 3))⁻¹ * Pi.single 6 (alt (withSpin 3 fun x => a * u x + b * v x)) n z = a * ((√(symmetries 6 3))⁻¹ * Pi.single 6 (alt (withSpin 3 u)) n z) + b * ((√(symmetries 6 3))⁻¹ * Pi.single 6 (alt (withSpin 3 v)) n z)
    rcases ne_or_eq n 6 with h | rfl
    --> h : n ≠ 6
    · simp [h]
    --> z : Fin 6 → Label × Space
    --> ⊢ (√(symmetries 6 3))⁻¹ * Pi.single 6 … 6 z = a * ((√(symmetries 6 3))⁻¹ * Pi.single 6 (alt (withSpin 3 u)) 6 z) + b * ((√(symmetries 6 3))⁻¹ * Pi.single 6 (alt (withSpin 3 v)) 6 z)
    simp only [Pi.single_eq_same, alt, withSpin, tag, mul_sum, ← sum_add_distrib]
    --> ⊢ ∑ i, (√(symmetries 6 3))⁻¹ * (parity i * ((if Prod.fst ∘ z ∘ ⇑i = labels 3 then 1 else 0) * (a * u (Prod.snd ∘ z ∘ ⇑i) + b * v (Prod.snd ∘ z ∘ ⇑i)))) = ∑ x, (a * ((√(symmetries 6 3))⁻¹ * (parity x * ((if Prod.fst ∘ z ∘ ⇑x = labels 3 then 1 else 0) * u (Prod.snd ∘ z ∘ ⇑x)))) + b * ((√(symmetries 6 3))⁻¹ * (parity x * ((if Prod.fst ∘ z ∘ ⇑x = labels 3 then 1 else 0) * v (Prod.snd ∘ z ∘ ⇑x)))))
    exact sum_congr rfl fun _ _ => by ring
  simp only [ell, this, map_add, map_smul, part_add, part_smul]
theorem ell_null {F} (hF : ∀ p, Tame (F p)) {ψ : Config 6 → ℝ} (hψ : Rapid ψ) (h : ell F ψ = 0) : AL (fun p => remove (F p)) (List.range 6) (embed 3 ψ) = 0 := by
  have (l : List ℕ) : ∀ n z, n + l.length ≠ 6 → (AL (fun p => remove (F p)) l (embed 3 ψ)).part n z = 0 := by
    induction l with
    --> ⊢ ∀ (n : ℕ) (z : Fin n → Label × Space), n + [].length ≠ 6 → Vec.part ((AL (fun p => remove (F p)) []) (embed 3 ψ)) n z = 0
    | nil => intro n z h; simp at h; /-> n : ℕ;  z : Fin n → Label × Space;  h : ¬n = 6 -/ simp [AL, embed, part_place (tame hψ), h]
    --> k : ℕ
    --> ih : ∀ (n : ℕ) (z : Fin n → Label × Space), n + l.length ≠ 6 → Vec.part ((AL (fun p => remove (F p)) l) (embed 3 ψ)) n z = 0
    --> ⊢ ∀ (n : ℕ) (z : Fin n → Label × Space), n + (k :: l).length ≠ 6 → Vec.part ((AL (fun p => remove (F p)) (k :: l)) (embed 3 ψ)) n z = 0
    | cons k l ih => intro n z h; /-> n : ℕ;  z : Fin n → Label × Space;  h : n + (k :: l).length ≠ 6 -/ simp [AL, part_remove _ (hF k), lower, ih (n+1) _ (by simp at h; /-> h : ¬n + (l.length + 1) = 6  ⊢ n + 1 + l.length ≠ 6 -/ omega)]
  ext n z
  --> n : ℕ;  z : Fin n → Label × Space
  --> ⊢ Vec.part ((AL (fun p => remove (F p)) (List.range 6)) (embed 3 ψ)) n z = Vec.part 0 n z
  rcases ne_or_eq n 0 with h | rfl
  --> h : n ≠ 0
  · exact this _ _ _ (by simpa)
  --> z : Fin 0 → Label × Space
  --> ⊢ Vec.part ((AL (fun p => remove (F p)) (List.range 6)) (embed 3 ψ)) 0 z = Vec.part 0 0 z
  · rw [Subsingleton.elim z default]; /-> ⊢ Vec.part ((AL (fun p => remove (F p)) (List.range 6)) (embed 3 ψ)) 0 default = Vec.part 0 0 default -/ exact h

abbrev Md := QM.SpinOrbitals (· % 2) (spinCount 6 3)
variable (m : Md)
theorem a_sq (p u) : m.a p (m.a p u) = 0 := by
  have := m.aa p p u; rw [eq_neg_iff_add_eq_zero, ← two_smul ℝ] at this; /-> this : 2 • (m.a p) ((m.a p) u) = 0 -/ simpa using this
theorem adj' (p u w) : inner ℝ u (m.c p w) = inner ℝ (m.a p u) w := by rw [real_inner_comm, m.adjoint, real_inner_comm]
def nq (u : Fock) : ℝ := inner ℝ u u
theorem nq_nn (u) : 0 ≤ nq u := real_inner_self_nonneg
theorem nq_neg (u) : nq (-u) = nq u := by simp only [nq, inner_neg_neg]
theorem nq_split (k u) : nq (m.c k u) = nq u - nq (m.a k u) := by simp only [nq, m.inner_c, δ, if_true, one_mul]
theorem ac' {p k} (h : p ≠ k) (u) : m.a p (m.c k u) = -m.c k (m.a p u) := by simp [m.ac, δ, h]
theorem AL_le (l u) : nq (AL m.a l u) ≤ nq u := by
  induction l with
  --> ⊢ nq ((AL m.a []) u) ≤ nq u
  | nil => exact le_rfl
  --> k : ℕ;  ih : nq ((AL m.a l) u) ≤ nq u  ⊢ nq ((AL m.a (k :: l)) u) ≤ nq u
  | cons k l ih => have := nq_split m k (AL m.a l u); have := nq_nn (m.c k (AL m.a l u)); simp only [AL, Module.End.mul_apply]; /-> this✝ : nq ((m.c k) ((AL m.a l) u)) = nq ((AL m.a l) u) - nq ((m.a k) ((AL m.a l) u));  this : 0 ≤ nq ((m.c k) ((AL m.a l) u))  ⊢ nq ((m.a k) ((AL m.a l) u)) ≤ nq u -/ linarith
theorem AL_c {k} (l : List ℕ) (h : k ∉ l) (u) : AL m.a l (m.c k u) = m.c k (AL m.a l u) ∨ AL m.a l (m.c k u) = -m.c k (AL m.a l u) := by
  induction l with
  --> h : k ∉ []
  --> ⊢ (AL m.a []) ((m.c k) u) = (m.c k) ((AL m.a []) u) ∨ (AL m.a []) ((m.c k) u) = -(m.c k) ((AL m.a []) u)
  | nil => exact .inl rfl
  --> j : ℕ
  --> ih : k ∉ l → (AL m.a l) ((m.c k) u) = (m.c k) ((AL m.a l) u) ∨ (AL m.a l) ((m.c k) u) = -(m.c k) ((AL m.a l) u)
  --> h : k ∉ j :: l
  --> ⊢ (AL m.a (j :: l)) ((m.c k) u) = (m.c k) ((AL m.a (j :: l)) u) ∨ (AL m.a (j :: l)) ((m.c k) u) = -(m.c k) ((AL m.a (j :: l)) u)
  | cons j l ih => simp at h; /-> h : ¬k = j ∧ k ∉ l -/ rcases ih h.2 with e | e <;> simp [AL, e, ac' m (Ne.symm h.1)]
theorem occ_le (l : List ℕ) (h : l.Nodup) (u) : (l.map fun k => nq (m.a k u)).sum ≤ (l.length - 1) * nq u + nq (AL m.a l u) := by
  induction l with
  --> h : [].Nodup
  --> ⊢ (List.map (fun k => nq ((m.a k) u)) []).sum ≤ (↑[].length - 1) * nq u + nq ((AL m.a []) u)
  | nil => simp [AL]
  | cons k l ih =>
    --> k : ℕ
    --> ih : l.Nodup → (List.map (fun k => nq ((m.a k) u)) l).sum ≤ (↑l.length - 1) * nq u + nq ((AL m.a l) u)
    --> h : (k :: l).Nodup
    --> ⊢ (List.map (fun k => nq ((m.a k) u)) (k :: l)).sum ≤ (↑(k :: l).length - 1) * nq u + nq ((AL m.a (k :: l)) u)
    simp at h; have := ih h.2; have b := AL_le m l (m.c k u)
    --> h : k ∉ l ∧ l.Nodup
    --> this : (List.map (fun k => nq ((m.a k) u)) l).sum ≤ (↑l.length - 1) * nq u + nq ((AL m.a l) u)
    --> b : nq ((AL m.a l) ((m.c k) u)) ≤ nq ((m.c k) u)
    rcases AL_c m l h.1 u with e | e <;> simp only [e, nq_neg, nq_split] at b <;> simp [AL] <;> linarith
theorem AL_perm {l l' : List ℕ} (h : l.Perm l') (u) : AL m.a l u = AL m.a l' u ∨ AL m.a l u = -AL m.a l' u := by
  induction h with
  --> ⊢ (AL m.a []) u = (AL m.a []) u ∨ (AL m.a []) u = -(AL m.a []) u
  | nil => simp
  --> k : ℕ;  a✝ : l₁✝.Perm l₂✝;  ih : (AL m.a l₁✝) u = (AL m.a l₂✝) u ∨ (AL m.a l₁✝) u = -(AL m.a l₂✝) u
  --> ⊢ (AL m.a (k :: l₁✝)) u = (AL m.a (k :: l₂✝)) u ∨ (AL m.a (k :: l₁✝)) u = -(AL m.a (k :: l₂✝)) u
  | cons k _ ih => rcases ih with e | e <;> simp [AL, e]
  --> x y : ℕ
  --> ⊢ (AL m.a (y :: x :: l)) u = (AL m.a (x :: y :: l)) u ∨ (AL m.a (y :: x :: l)) u = -(AL m.a (x :: y :: l)) u
  | swap x y l => exact .inr (m.aa ..)
  --> a✝¹ : l₁✝.Perm l₂✝;  a✝ : l₂✝.Perm l₃✝
  --> a : (AL m.a l₁✝) u = (AL m.a l₂✝) u ∨ (AL m.a l₁✝) u = -(AL m.a l₂✝) u
  --> b : (AL m.a l₂✝) u = (AL m.a l₃✝) u ∨ (AL m.a l₂✝) u = -(AL m.a l₃✝) u
  --> ⊢ (AL m.a l₁✝) u = (AL m.a l₃✝) u ∨ (AL m.a l₁✝) u = -(AL m.a l₃✝) u
  | trans _ _ a b => rcases a with e | e <;> rcases b with f | f <;> simp [e, f]
theorem occ5 (h : AL m.a (List.range 6) m.Ψ = 0) : ∑ k ∈ range 6, m.γ k k ≤ 5 := by
  have := occ_le m (List.range 6) List.nodup_range m.Ψ
  --> this : (List.map (fun k => nq ((m.a k) m.Ψ)) (List.range 6)).sum ≤ (↑(List.range 6).length - 1) * nq m.Ψ + nq ((AL m.a (List.range 6)) m.Ψ)
  rw [h] at this; simp only [nq, m.normal, inner_zero_left] at this; /-> this : (List.map (fun k => inner ℝ ((m.a k) m.Ψ) ((m.a k) m.Ψ)) (List.range 6)).sum ≤ (↑(List.range 6).length - 1) * 1 + 0 -/ exact this.trans (by norm_num)
theorem occ4 (h : AL m.a (List.range 6) m.Ψ = 0) {p} (hp : p < 6) : ∑ k ∈ range 6, m.Γ p k p k ≤ 4 * m.γ p p := by
  have hm := List.mem_range.2 hp
  --> hm : p ∈ List.range 6
  have P := List.perm_cons_erase hm
  --> P : (List.range 6).Perm (p :: (List.range 6).erase p)
  have := occ_le m ((List.range 6).erase p) (List.nodup_range.erase p) (m.a p m.Ψ)
  --> this : (List.map (fun k => nq ((m.a k) ((m.a p) m.Ψ))) ((List.range 6).erase p)).sum ≤ (↑((List.range 6).erase p).length - 1) * nq ((m.a p) m.Ψ) + nq ((AL m.a ((List.range 6).erase p)) ((m.a p) m.Ψ))
  have e (l) : AL m.a l (m.a p m.Ψ) = AL m.a (l ++ [p]) m.Ψ := by induction l <;> simp_all only [AL, Module.End.mul_apply, List.nil_append, List.cons_append, Module.End.one_apply]
  have z := AL_perm m ((List.perm_append_singleton _ _).trans P.symm) m.Ψ
  --> z : (AL m.a ((List.range 6).erase p ++ [p])) m.Ψ = (AL m.a (List.range 6)) m.Ψ ∨ (AL m.a ((List.range 6).erase p ++ [p])) m.Ψ = -(AL m.a (List.range 6)) m.Ψ
  simp only [h, neg_zero, or_self] at z
  --> z : (AL m.a ((List.range 6).erase p ++ [p])) m.Ψ = 0
  rw [e, z, List.length_erase_of_mem hm] at this
  --> this : … ≤ (↑((List.range 6).length - 1) - 1) * nq ((m.a p) m.Ψ) + nq 0
  refine ((P.map fun k => nq (m.a k (m.a p m.Ψ))).sum_eq).trans_le ?_
  --> ⊢ (List.map (fun k => nq ((m.a k) ((m.a p) m.Ψ))) (p :: (List.range 6).erase p)).sum ≤ 4 * γ m p p
  simp only [List.map, List.sum_cons, a_sq, nq, inner_zero_left, zero_add] at this ⊢
  --> this : (List.map (fun k => inner ℝ ((m.a k) ((m.a p) m.Ψ)) ((m.a k) ((m.a p) m.Ψ))) ((List.range 6).erase p)).sum ≤ (↑((List.range 6).length - 1) - 1) * inner ℝ ((m.a p) m.Ψ) ((m.a p) m.Ψ) + 0
  --> ⊢ (List.map (fun k => inner ℝ ((m.a k) ((m.a p) m.Ψ)) ((m.a k) ((m.a p) m.Ψ))) ((List.range 6).erase p)).sum ≤ 4 * γ m p p
  exact this.trans (by norm_num [γ])
theorem integ (n) : ∀ (k : ℤ) (u : Fock), 0 ≤ k * (k+1) * nq u - 2 * k * ∑ p ∈ range n, nq (m.a p u) + ∑ p ∈ range n, ∑ q ∈ range n, nq (m.a q (m.a p u)) := by
  induction n with
  --> ⊢ ∀ (k : ℤ) (u : Fock), 0 ≤ ↑k * (↑k + 1) * nq u - 2 * ↑k * ∑ p ∈ range 0, nq ((m.a p) u) + ∑ p ∈ range 0, ∑ q ∈ range 0, nq ((m.a q) ((m.a p) u))
  | zero => intro k u; simp; /-> k : ℤ;  u : Fock  ⊢ 0 ≤ ↑k * (↑k + 1) * nq u -/ exact mul_nonneg (by norm_cast; rcases le_or_gt 0 k with h | h <;> nlinarith) (nq_nn _)
  | succ n ih =>
    --> ih : ∀ (k : ℤ) (u : Fock), 0 ≤ ↑k * (↑k + 1) * nq u - 2 * ↑k * ∑ p ∈ range n, nq ((m.a p) u) + ∑ p ∈ range n, ∑ q ∈ range n, nq ((m.a q) ((m.a p) u))
    --> ⊢ ∀ (k : ℤ) (u : Fock), 0 ≤ ↑k * (↑k + 1) * nq u - 2 * ↑k * ∑ p ∈ range (n + 1), nq ((m.a p) u) + ∑ p ∈ range (n + 1), ∑ q ∈ range (n + 1), nq ((m.a q) ((m.a p) u))
    intro k u
    --> k : ℤ;  u : Fock
    have a := ih k (m.c n u); have b := ih (k-1) (m.a n u)
    --> a : 0 ≤ ↑k * (↑k + 1) * nq ((m.c n) u) - 2 * ↑k * ∑ p ∈ range n, nq ((m.a p) ((m.c n) u)) + ∑ p ∈ range n, ∑ q ∈ range n, nq ((m.a q) ((m.a p) ((m.c n) u)))
    --> b : 0 ≤ ↑(k - 1) * (↑(k - 1) + 1) * nq ((m.a n) u) - 2 * ↑(k - 1) * ∑ p ∈ range n, nq ((m.a p) ((m.a n) u)) + ∑ p ∈ range n, ∑ q ∈ range n, nq ((m.a q) ((m.a p) ((m.a n) u)))
    have c (p) (h : p ∈ range n) (u) := ac' m (mem_range.1 h).ne u
    --> c : ∀ p ∈ range n, ∀ (u : Fock), (m.a p) ((m.c n) u) = -(m.c n) ((m.a p) u)
    have d (p) (h : p ∈ range n) (u) := m.aa p n u
    --> d : ∀ p ∈ range n, ∀ (u : Fock), (m.a p) ((m.a n) u) = -(m.a n) ((m.a p) u)
    simp +contextual only [c, d, map_neg, nq_neg, nq_split, sum_sub_distrib] at a b
    --> a : 0 ≤ ↑k * (↑k + 1) * (nq u - nq ((m.a n) u)) - 2 * ↑k * (∑ x ∈ range n, nq ((m.a x) u) - ∑ x ∈ range n, nq ((m.a n) ((m.a x) u))) + (∑ x ∈ range n, ∑ x_1 ∈ range n, nq ((m.a x_1) ((m.a x) u)) - ∑ x ∈ range n, ∑ x_1 ∈ range n, nq ((m.a n) ((m.a x_1) ((m.a x) u))))
    --> b : 0 ≤ … - 2 * ↑(k - 1) * ∑ x ∈ range n, nq ((m.a n) ((m.a x) u)) + ∑ x ∈ range n, ∑ x_1 ∈ range n, nq ((m.a n) ((m.a x_1) ((m.a x) u)))
    simp +contextual only [sum_range_succ, sum_add_distrib, a_sq, d, nq_neg, show nq 0 = 0 by simp [nq]]
    --> ⊢ 0 ≤ ↑k * (↑k + 1) * nq u - 2 * ↑k * (∑ p ∈ range n, nq ((m.a p) u) + nq ((m.a n) u)) + (∑ x ∈ range n, ∑ q ∈ range n, nq ((m.a q) ((m.a x) u)) + ∑ x ∈ range n, nq ((m.a n) ((m.a x) u)) + (∑ x ∈ range n, nq ((m.a n) ((m.a x) u)) + 0))
    push_cast at b; /-> b : 0 ≤ (↑k - 1) * (↑k - 1 + 1) * nq ((m.a n) u) - 2 * (↑k - 1) * … + … -/ linarith
end BH
end
end

-- Module Sos
def Sos.Facts : Prop :=
  (∀ «c» : ℕ, «c» < (4 : ℕ) → (((0 : ℝ) ≤ (Numerics.«zU» «c»)) ∧ (((0 : ℝ) ≤ (Numerics.«zO» «c»)) ∧ ((∀ «q» : ℕ, «q» < (3 : ℕ) → ((0 : ℝ) ≤ (Numerics.«zP» «c» «q»))) ∧ (((«c» = (0 : ℕ)) ∨ (((Numerics.«zO» «c») = (0 : ℝ)) ∧ (∀ «q» : ℕ, «q» < (3 : ℕ) → ((Numerics.«zP» «c» «q») … (the rest restates the numerics in Lean)
section
noncomputable section
namespace BH
open QM Numerics Finset Real
open QM.SpinOrbitals (δ)
theorem blocks (T : Two.Facts) {A : Mt} (h : ∀ b < 8, psd (bn b) fun i j => A (ix b i) (ix b j)) : psd M2 fun P Q => if bk P = bk Q then A P Q else 0 :=
  psd_congr (psd_of_blocks h bk pl fun i hi => ⟨(T.2.1 i hi).1, (T.2.1 i hi).2.1⟩) fun i hi j hj => by
    --> ⊢ (if bk i = bk j then A (ix (bk i) (pl i)) (ix (bk i) (pl j)) else 0) = if bk i = bk j then A i j else 0
    split_ifs with e; rw [(T.2.1 i hi).2.2, e, (T.2.1 j hj).2.2]; /-> e : ¬bk i = bk j  ⊢ 0 = 0 -/ rfl
theorem Rm_psd (T : Two.Facts) (S : Sos.Facts) {c} (hc : c < 4) : psd M2 (Rm c) := fun x => by
  have a := psd_bil (blocks T (A := fun P Q => Rm c P Q - if P = Q then M2 * tiny else 0) (S.2.2.2.1 c hc)) x
  --> a : 0 ≤ bil M2 M2 (fun P Q => if bk P = bk Q then Rm c P Q - if P = Q then ↑M2 * tiny else 0 else 0) x x
  have t : 0 ≤ tiny := by unfold tiny; /-> ⊢ 0 ≤ 1e-13 -/ norm_num
  let O : Mt := fun P Q => if bk P = bk Q then 0 else Rm c P Q
  have o (P Q) (hP : P ∈ range M2) (hQ : Q ∈ range M2) : |O P Q| ≤ tiny := by
    simp only [O]; split_ifs with e; simpa; /-> e : ¬bk P = bk Q  ⊢ |Rm c P Q| ≤ tiny -/ exact (S.2.2.1 c hc P (mem_range.1 hP) Q (mem_range.1 hQ)).resolve_left e
  have b : |bil M2 M2 O x x| ≤ ∑ i ∈ range M2, x i * (M2 * tiny) * x i := (abs_quad_le x).trans (sum_le_sum fun i hi => by
    --> i : ℕ;  hi : i ∈ range M2
    --> ⊢ (∑ j ∈ range M2, (|O i j| + |O j i|) / 2) * x i ^ 2 ≤ x i * (↑M2 * tiny) * x i
    have : ∑ j ∈ range M2, (|O i j| + |O j i|)/2 ≤ M2 * tiny := (sum_le_sum (g := fun _ => tiny) fun j hj => by linarith [o i j hi hj, o j i hj hi]).trans (by simp)
    nlinarith [sq_nonneg (x i)])
  rw [bil_cg (B := fun P Q => Rm c P Q - O P Q - if P = Q then M2 * tiny else 0) (fun i _ j _ => by simp only [O]; grind), bil_sub, bil_sub, bil_diag] at a
  --> a : 0 ≤ bil M2 M2 (Rm c) x x - bil M2 M2 O x x - ∑ i ∈ range M2, x i * (↑M2 * tiny) * x i
  change 0 ≤ bil M2 M2 (Rm c) x x; linarith [(abs_le.1 b).1]
abbrev M4 := ℕ → ℕ → Mt
def S4 (F : M4) : ℝ := ∑ p ∈ range M, ∑ q ∈ range M, ∑ r ∈ range M, ∑ s ∈ range M, F p q r s
theorem S4_flat (A : Mt) (G : M4) : tr M2 M2 A (fun P Q => G (P/M) (P%M) (Q/M) (Q%M)) = S4 fun p q r s => A (p*M+q) (r*M+s) * G p q r s := by
  rw [tr, sumM2 fun P p q => ∑ Q ∈ range M2, A P Q * G p q (Q/M) (Q%M)]
  --> ⊢ ∑ p ∈ range M, ∑ q ∈ range M, ∑ Q ∈ range M2, A (p * M + q) Q * G p q (Q / M) (Q % M) = …
  exact scg fun p _ => scg fun q _ => sumM2 fun Q r s => A (p*M+q) Q * G p q r s
theorem S4a (F : M4) : S4 F = S4 fun p q r s => F q p r s := sum_comm
theorem S4b (F : M4) : S4 F = S4 fun p q r s => F p r q s := scg fun _ _ => sum_comm
theorem S4c (F : M4) : S4 F = S4 fun p q r s => F p q s r := scg fun _ _ => scg fun _ _ => sum_comm
theorem S4_add (F G : M4) : S4 (fun p q r s => F p q r s + G p q r s) = S4 F + S4 G := by simp only [S4, sum_add_distrib]
theorem S4_sub (F G : M4) : S4 (fun p q r s => F p q r s - G p q r s) = S4 F - S4 G := by simp only [S4, sum_sub_distrib]
theorem S4_mul (c : ℝ) (G : M4) : S4 (fun p q r s => c * G p q r s) = c * S4 G := by simp only [S4, mul_sum]
theorem S4_div (c : ℝ) (G : M4) : S4 (fun p q r s => G p q r s / c) = S4 G / c := by simp only [S4, sum_div]
def Pos (G : M4) : Prop := ∀ A, psd M2 A → 0 ≤ S4 fun p q r s => A (p*M+q) (r*M+s) * G p q r s
theorem pos_g (u : ℕ → ℕ → Fock) : Pos fun p q r s => inner ℝ (u p q) (u r s) := fun A h => by
  --> ⊢ 0 ≤ S4 fun p q r s => A (p * M + q) (r * M + s) * (fun p q r s => inner ℝ (u p q) (u r s)) p q r s
  rw [← S4_flat]; /-> ⊢ 0 ≤ tr M2 M2 A fun P Q => inner ℝ (u (P / M) (P % M)) (u (Q / M) (Q % M)) -/ exact Fock.sum_inner_nonneg h fun P => u (P/M) (P%M)
theorem Pos.add {F G} (a : Pos F) (b : Pos G) : Pos fun p q r s => F p q r s + G p q r s := fun A h => by
  --> ⊢ 0 ≤ S4 fun p q r s => A (p * M + q) (r * M + s) * (fun p q r s => F p q r s + G p q r s) p q r s
  simp only [mul_add, S4_add]; /-> ⊢ 0 ≤ (S4 fun p q r s => A (p * M + q) (r * M + s) * F p q r s) + S4 fun p q r s => A (p * M + q) (r * M + s) * G p q r s -/ exact add_nonneg (a A h) (b A h)
theorem Pos.half {F} (a : Pos F) : Pos fun p q r s => F p q r s / 2 := fun A h => by
  --> ⊢ 0 ≤ S4 fun p q r s => A (p * M + q) (r * M + s) * (fun p q r s => F p q r s / 2) p q r s
  simp only [← mul_div_assoc, S4_div]; /-> ⊢ 0 ≤ (S4 fun p q r s => A (p * M + q) (r * M + s) * F p q r s) / 2 -/ linarith [a A h]
theorem Pos.cg {F G} (a : Pos F) (h : ∀ p q r s, F p q r s = G p q r s) : Pos G := by simpa only [Pos, h] using a
def md (s p : ℕ) := 2 * p + s
theorem δm (p q) : δ (md 0 p) (md 0 q) = δ p q ∧ δ (md 1 p) (md 1 q) = δ p q ∧ δ (md 0 p) (md 1 q) = 0 ∧ δ (md 1 p) (md 0 q) = 0 := by
  simp only [δ, md]; /-> ⊢ ((if 2 * p + 0 = 2 * q + 0 then 1 else 0) = if p = q then 1 else 0) ∧ ((if 2 * p + 1 = 2 * q + 1 then 1 else 0) = if p = q then 1 else 0) ∧ (if 2 * p + 0 = 2 * q + 1 then 1 else 0) = 0 ∧ (if 2 * p + 1 = 2 * q + 0 then 1 else 0) = 0 -/ grind
theorem sum_md (n) (f : ℕ → ℝ) : ∑ k ∈ range (2*n), f k = ∑ p ∈ range n, (f (md 0 p) + f (md 1 p)) := by
  induction n with
  | zero => simp
  | succ n ih => rw [mul_add, mul_one, sum_range_succ, sum_range_succ, ih, sum_range_succ, add_assoc]; rfl
section
variable (m : Md)
def γf : Mt := fun p q => m.γ (md 0 p) (md 0 q) + m.γ (md 1 p) (md 1 q)
def Γf : M4 := fun p q r s => m.Γ (md 0 p) (md 0 q) (md 0 r) (md 0 s) + m.Γ (md 0 p) (md 1 q) (md 0 r) (md 1 s) + m.Γ (md 1 p) (md 0 q) (md 1 r) (md 0 s) + m.Γ (md 1 p) (md 1 q) (md 1 r) (md 1 s)
theorem Γr (p q r s) : m.Γ p q r s = -m.Γ p q s r := by simp only [SpinOrbitals.Γ, m.aa s r, inner_neg_right]
theorem Γc (p q r s) : m.Γ p q r s = m.Γ r s p q := real_inner_comm _ _
theorem γc (p q) : m.γ p q = m.γ q p := real_inner_comm _ _
theorem Γs (p q r s) : m.Γ p q r s = m.Γ q p s r := by simp only [SpinOrbitals.Γ, m.aa s r, m.aa q p, inner_neg_neg]
theorem posD : Pos (Γf m) := let u (a b) := pos_g fun p q => m.a (md b q) (m.a (md a p) m.Ψ); (((u 0 0).add (u 0 1)).add (u 1 0)).add (u 1 1)
theorem posQ : Pos fun p q r s => 4 * (δ p r * δ q s) - 2 * (δ p s * δ q r) - 2 * (δ q s * γf m p r) - 2 * (δ p r * γf m q s) + δ p s * γf m q r + δ q r * γf m p s + Γf m p q r s :=
  let u (a b) := pos_g fun p q => m.c (md a p) (m.c (md b q) m.Ψ)
  ((((u 0 0).add (u 0 1)).add (u 1 0)).add (u 1 1)).cg fun p q r s => by
    simp only [m.Q, δm, γf, Γf, Γc m (md _ r), γc m (md _ r), γc m (md _ s)]; ring
theorem posT : Pos fun p q r s => 3/2 * (δ q s * γf m p r) - Γf m p s r q - Γf m p s q r / 2 :=
  let u (a b p q) := m.c (md b q) (m.a (md a p) m.Ψ)
  (((pos_g (u 0 1)).add (pos_g (u 1 0))).add (pos_g fun p q => u 0 0 p q - u 1 1 p q).half).cg fun p q r s => by
    --> ⊢ inner ℝ (u 0 1 p q) (u 0 1 r s) + inner ℝ (u 1 0 p q) (u 1 0 r s) + inner ℝ (u 0 0 p q - u 1 1 p q) (u 0 0 r s - u 1 1 r s) / 2 = 3 / 2 * (δ q s * γf m p r) - Γf m p s r q - Γf m p s q r / 2
    simp only [u, inner_sub_left, inner_sub_right, m.G, δm, γf, Γf, Γr m _ _ (md _ q)]; ring
theorem posS (n : Mt) : Pos fun p q r s => δ q s * γf m p r + Γf m p s q r - n r s * γf m p q - n p q * γf m r s + n p q * n r s :=
  (pos_g fun p q => m.c (md 0 q) (m.a (md 0 p) m.Ψ) + m.c (md 1 q) (m.a (md 1 p) m.Ψ) - n p q • m.Ψ).cg fun p q r s => by
    --> ⊢ inner ℝ ((m.c (md 0 q)) ((m.a (md 0 p)) m.Ψ) + (m.c (md 1 q)) ((m.a (md 1 p)) m.Ψ) - n p q • m.Ψ) ((m.c (md 0 s)) ((m.a (md 0 r)) m.Ψ) + (m.c (md 1 s)) ((m.a (md 1 r)) m.Ψ) - n r s • m.Ψ) = δ q s * γf m p r + Γf m p s q r - n r s * γf m p q - n p q * γf m r s + n p q * n r s
    have a (p q) : inner ℝ (m.c q (m.a p m.Ψ)) m.Ψ = m.γ p q := m.adjoint ..
    have b (p q) : inner ℝ m.Ψ (m.c q (m.a p m.Ψ)) = m.γ p q := by rw [real_inner_comm, a]
    simp only [inner_sub_left, inner_sub_right, inner_add_left, inner_add_right, real_inner_smul_left, real_inner_smul_right, a, b, m.normal, m.G, δm, γf, Γf, Γr m _ _ (md _ q)]; ring
theorem outs (v : ℕ → Fock) : psd M fun i j => inner ℝ (v i) (m.total 0 (v j)) + inner ℝ (v i) (m.total 1 (v j)) -
    ∑ k ∈ range M, (inner ℝ (m.a (md 0 k) (v i)) (m.a (md 0 k) (v j)) + inner ℝ (m.a (md 1 k) (v i)) (m.a (md 1 k) (v j))) := by
  have h (s) (hs : s < 2) := m.psd_outside s (I := (range M).map ⟨md s, fun a b h => by unfold md at h; omega⟩) (by intro r hr; obtain ⟨a, -, rfl⟩ := mem_map.1 hr; change (2*a+s)%2 = s; omega) M v
  --> h : ∀ s < 2, psd M fun i j => inner ℝ (v i) ((m.total s) (v j)) - ∑ r ∈ map { toFun := md s, inj' := ⋯ } (range M), inner ℝ ((m.a r) (v i)) ((m.a r) (v j))
  refine psd_congr (psd_add (h 0 (by simp)) (h 1 (by simp))) fun i _ j _ => ?_
  --> i : ℕ;  x✝¹ : i < M;  j : ℕ;  x✝ : j < M
  --> ⊢ inner ℝ (v i) ((m.total 0) (v j)) - ∑ r ∈ map { toFun := md 0, inj' := ⋯ } (range M), inner ℝ ((m.a r) (v i)) ((m.a r) (v j)) + (inner ℝ (v i) ((m.total 1) (v j)) - ∑ r ∈ map { toFun := md 1, inj' := ⋯ } (range M), inner ℝ ((m.a r) (v i)) ((m.a r) (v j))) = …
  simp only [sum_map, sum_add_distrib]; exact sub_add_sub_comm _ _ _ _
theorem δ2 (p) : δ (md 0 p % 2) 0 = 1 ∧ δ (md 0 p % 2) 1 = 0 ∧ δ (md 1 p % 2) 0 = 0 ∧ δ (md 1 p % 2) 1 = 1 := by simp [δ, md]
theorem sc3 : spinCount 6 3 0 = 3 ∧ spinCount 6 3 1 = 3 := ⟨rfl, rfl⟩
def NN : Mt := fun p r => 5 * γf m p r - ∑ k ∈ range M, Γf m p k r k
theorem NN_c (p r) : NN m p r = NN m r p := by simp only [NN, γf, Γf, γc m (md _ p), Γc m (md _ p)]
theorem posN : psd M (NN m) := by
  have h (s) := outs m fun p => m.a (md s p) m.Ψ
  --> h : ∀ (s : ℕ), psd M fun i j => inner ℝ ((m.a (md s i)) m.Ψ) ((m.total 0) ((m.a (md s j)) m.Ψ)) + inner ℝ ((m.a (md s i)) m.Ψ) ((m.total 1) ((m.a (md s j)) m.Ψ)) - ∑ k ∈ range M, (inner ℝ ((m.a (md 0 k)) ((m.a (md s i)) m.Ψ)) ((m.a (md 0 k)) ((m.a (md s j)) m.Ψ)) + inner ℝ ((m.a (md 1 k)) ((m.a (md s i)) m.Ψ)) ((m.a (md 1 k)) ((m.a (md s j)) m.Ψ)))
  refine psd_congr (psd_add (h 0) (h 1)) fun p _ r _ => ?_
  --> p : ℕ;  x✝¹ : p < M;  r : ℕ;  x✝ : r < M  ⊢ (long)
  simp only [NN, m.total_a, m.total_Ψ, δ2, sc3, map_smul, inner_sub_right, real_inner_smul_right, γf, Γf, SpinOrbitals.γ, SpinOrbitals.Γ, sum_add_distrib]; push_cast; ring
theorem posH : psd M fun p r => δ p r * (12 - 2 * ∑ k ∈ range M, γf m k k) - NN m p r := by
  have h (s) := outs m fun p => m.c (md s p) m.Ψ
  --> h : ∀ (s : ℕ), psd M fun i j => inner ℝ ((m.c (md s i)) m.Ψ) ((m.total 0) ((m.c (md s j)) m.Ψ)) + inner ℝ ((m.c (md s i)) m.Ψ) ((m.total 1) ((m.c (md s j)) m.Ψ)) - ∑ k ∈ range M, (inner ℝ ((m.a (md 0 k)) ((m.c (md s i)) m.Ψ)) ((m.a (md 0 k)) ((m.c (md s j)) m.Ψ)) + inner ℝ ((m.a (md 1 k)) ((m.c (md s i)) m.Ψ)) ((m.a (md 1 k)) ((m.c (md s j)) m.Ψ)))
  refine psd_congr (psd_add (h 0) (h 1)) fun p hp r hr => ?_
  --> p : ℕ;  hp : p < M;  r : ℕ;  hr : r < M  ⊢ (long)
  have e (k p r) : inner ℝ (m.a k (m.c p m.Ψ)) (m.a k (m.c r m.Ψ)) = δ k p * (δ k r - m.γ r k) - δ k r * m.γ k p + δ p r * m.γ k k - m.Γ r k p k := by
    simp only [m.ac, inner_sub_left, inner_sub_right, real_inner_smul_left, real_inner_smul_right, m.G, m.normal]
    --> ⊢ δ k r * (δ k p * 1) - δ k r * inner ℝ ((m.c p) ((m.a k) m.Ψ)) m.Ψ - (δ k p * inner ℝ m.Ψ ((m.c r) ((m.a k) m.Ψ)) - (δ p r * SpinOrbitals.γ m k k - SpinOrbitals.Γ m k r k p)) = …
    rw [m.adjoint, adj', Γs]; simp only [SpinOrbitals.γ]; /-> ⊢ δ k r * (δ k p * 1) - δ k r * inner ℝ ((m.a k) m.Ψ) ((m.a p) m.Ψ) - (δ k p * inner ℝ ((m.a r) m.Ψ) ((m.a k) m.Ψ) - (δ p r * inner ℝ ((m.a k) m.Ψ) ((m.a k) m.Ψ) - SpinOrbitals.Γ m r k p k)) = δ k p * (δ k r - inner ℝ ((m.a r) m.Ψ) ((m.a k) m.Ψ)) - δ k r * inner ℝ ((m.a k) m.Ψ) ((m.a p) m.Ψ) + δ p r * inner ℝ ((m.a k) m.Ψ) ((m.a k) m.Ψ) - SpinOrbitals.Γ m r k p k -/ ring
  have d {p} (hp : p < M) (f : ℕ → ℝ) : ∑ k ∈ range M, δ k p * f k = f p := by simp [δ, hp]
  rw [NN_c]
  simp only [NN, e, m.total_c, m.total_Ψ, δ2, δm, sc3, map_smul, inner_add_right, real_inner_smul_right, m.inner_c, m.normal, γf, Γf, SpinOrbitals.γ, sum_add_distrib, sum_sub_distrib, d hp, d hr, ← mul_sum]; push_cast; ring
theorem posU : 0 ≤ 30 - 10 * ∑ k ∈ range M, γf m k k + ∑ p ∈ range M, ∑ q ∈ range M, Γf m p q p q := by
  have := integ m (2*M) 5 m.Ψ
  --> this : 0 ≤ ↑5 * (↑5 + 1) * nq m.Ψ - 2 * ↑5 * ∑ p ∈ range (2 * M), nq ((m.a p) m.Ψ) + ∑ p ∈ range (2 * M), ∑ q ∈ range (2 * M), nq ((m.a q) ((m.a p) m.Ψ))
  simp only [sum_md, nq, m.normal, γf, Γf, SpinOrbitals.γ, SpinOrbitals.Γ, sum_add_distrib] at this ⊢; push_cast at this; linarith
theorem sos (T : Two.Facts) (S : Sos.Facts) {c} (hc : c < 4) (h0 : c = 0 → AL m.a (List.range 6) m.Ψ = 0) :
    0 ≤ zC c + tr M M (zB c) (γf m) + tr M2 M2 Ve (fun P Q => Γf m (P/M) (P%M) (Q/M) (Q%M)) / 2 := by
  obtain ⟨u0, o0, p0, z, pN, pH⟩ := S.1 c hc
  --> u0 : 0 ≤ zU c;  o0 : 0 ≤ zO c;  p0 : ∀ q < 3, 0 ≤ zP c q;  z : c = 0 ∨ zO c = 0 ∧ ∀ q < 3, zP c q = 0
  --> pN : psd M fun p r => zN c p r;  pH : psd M fun p r => zH c p r
  have Z {G} (h : Pos G) (k) (hk : k < 3) : 0 ≤ S4 fun p q r s => zz c k p q r s * G p q r s :=
    h (ZZ c k) (psd_congr (blocks T (A := ZZ c k) (S.2.1 c hc k hk)) fun i _ j _ => by split_ifs with e; rfl; /-> G : M4;  h : Pos G;  k : ℕ;  hk : k < 3;  i : ℕ;  x✝¹ : i < M2;  j : ℕ;  x✝ : j < M2;  e : ¬bk i = bk j  ⊢ 0 = ZZ c k i j -/ exact (if_pos e).symm)
  have hS := Z (posS m (zn c)) 0 (by simp); have hT := Z (posT m) 1 (by simp); have hQ := Z (posQ m) 2 (by simp)
  --> hS : 0 ≤ S4 fun p q r s => zz c 0 p q r s * (δ q s * γf m p r + Γf m p s q r - zn c r s * γf m p q - zn c p q * γf m r s + zn c p q * zn c r s)
  --> hT : 0 ≤ S4 fun p q r s => zz c 1 p q r s * (3 / 2 * (δ q s * γf m p r) - Γf m p s r q - Γf m p s q r / 2)
  --> hQ : 0 ≤ S4 fun p q r s => zz c 2 p q r s * (4 * (δ p r * δ q s) - 2 * (δ p s * δ q r) - 2 * (δ q s * γf m p r) - 2 * (δ p r * γf m q s) + δ p s * γf m q r + δ q r * γf m p s + Γf m p q r s)
  have hN := psd_trace pN (posN m) fun _ _ _ _ => NN_c ..
  --> hN : 0 ≤ ∑ i ∈ range M, ∑ j ∈ range M, zN c i j * NN m i j
  have hH := psd_trace pH (posH m) fun i _ j _ => by simp only [NN_c m i, δ, eq_comm (a := i)]
  --> hH : 0 ≤ ∑ i ∈ range M, ∑ j ∈ range M, zH c i j * (δ i j * (12 - 2 * ∑ k ∈ range M, γf m k k) - NN m i j)
  have hU := mul_nonneg u0 (posU m)
  --> hU : 0 ≤ zU c * (30 - 10 * ∑ k ∈ range M, γf m k k + ∑ p ∈ range M, ∑ q ∈ range M, Γf m p q p q)
  have hO : 0 ≤ zO c * (5 - ∑ k ∈ range 3, γf m k k) + ∑ p ∈ range 3, zP c p * (4 * γf m p p - ∑ k ∈ range 3, Γf m p k p k) := by
    rcases z with z | z
    --> z : c = 0
    · refine add_nonneg (mul_nonneg o0 (sub_nonneg.2 ((sum_md 3 _).symm.trans_le (occ5 m (h0 z))))) (sum_nonneg fun p hp => mul_nonneg (p0 p (mem_range.1 hp)) ?_)
      --> p : ℕ;  hp : p ∈ range 3  ⊢ 0 ≤ 4 * γf m p p - ∑ k ∈ range 3, Γf m p k p k
      have a (s) (hs : s < 2) := (sum_md 3 _).symm.trans_le (occ4 m (h0 z) (p := md s p) (by simp at hp; unfold md; /-> s : ℕ;  hs : s < 2;  hp : p < 3  ⊢ 2 * p + s < 6 -/ omega))
      --> a : ∀ s < 2, ∑ p_1 ∈ range 3, (SpinOrbitals.Γ m (md s p) (md 0 p_1) (md s p) (md 0 p_1) + SpinOrbitals.Γ m (md s p) (md 1 p_1) (md s p) (md 1 p_1)) ≤ 4 * SpinOrbitals.γ m (md s p) (md s p)
      have b := a 0 (by simp); have d := a 1 (by simp)
      --> b : ∑ p_1 ∈ range 3, (SpinOrbitals.Γ m (md 0 p) (md 0 p_1) (md 0 p) (md 0 p_1) + SpinOrbitals.Γ m (md 0 p) (md 1 p_1) (md 0 p) (md 1 p_1)) ≤ 4 * SpinOrbitals.γ m (md 0 p) (md 0 p)
      --> d : ∑ p_1 ∈ range 3, (SpinOrbitals.Γ m (md 1 p) (md 0 p_1) (md 1 p) (md 0 p_1) + SpinOrbitals.Γ m (md 1 p) (md 1 p_1) (md 1 p) (md 1 p_1)) ≤ 4 * SpinOrbitals.γ m (md 1 p) (md 1 p)
      simp only [γf, Γf, sum_add_distrib] at b d ⊢; linarith
    --> z : zO c = 0 ∧ ∀ q < 3, zP c q = 0
    · simp [sum3, z.1, z.2]
  have hD : 0 ≤ S4 fun p q r s => r4 c p q r s * Γf m p q r s := by
    have := posD m _ (Rm_psd T S hc)
    --> this : 0 ≤ S4 fun p q r s => Rm c (p * M + q) (r * M + s) * Γf m p q r s
    rw [← S4_flat] at this
    --> this : 0 ≤ tr M2 M2 (Rm c) fun P Q => Γf m (P / M) (P % M) (Q / M) (Q % M)
    have e := S4_flat (fun _ _ => 1) fun p q r s => r4 c p q r s * Γf m p q r s + r4 c q p s r * Γf m p q r s
    --> e : (tr M2 M2 (fun x x_1 => 1) fun P Q => r4 c (P / M) (P % M) (Q / M) (Q % M) * Γf m (P / M) (P % M) (Q / M) (Q % M) + r4 c (P % M) (P / M) (Q % M) (Q / M) * Γf m (P / M) (P % M) (Q / M) (Q % M)) = S4 fun p q r s => 1 * (r4 c p q r s * Γf m p q r s + r4 c q p s r * Γf m p q r s)
    simp only [tr, Rm, add_mul, one_mul] at this e
    --> this : 0 ≤ ∑ x ∈ range M2, ∑ j ∈ range M2, (r4 c (x / M) (x % M) (j / M) (j % M) * Γf m (x / M) (x % M) (j / M) (j % M) + r4 c (x % M) (x / M) (j % M) (j / M) * Γf m (x / M) (x % M) (j / M) (j % M))
    --> e : ∑ x ∈ range M2, ∑ x_1 ∈ range M2, (r4 c (x / M) (x % M) (x_1 / M) (x_1 % M) * Γf m (x / M) (x % M) (x_1 / M) (x_1 % M) + r4 c (x % M) (x / M) (x_1 % M) (x_1 / M) * Γf m (x / M) (x % M) (x_1 / M) (x_1 % M)) = S4 fun p q r s => r4 c p q r s * Γf m p q r s + r4 c q p s r * Γf m p q r s
    rw [e, S4_add, S4a fun p q r s => r4 c q p s r * _, S4c fun p q r s => r4 c p q s r * _] at this
    --> this : 0 ≤ (S4 fun p q r s => r4 c p q r s * Γf m p q r s) + S4 fun p q r s => r4 c p q r s * Γf m q p s r
    have e (p q r s) : r4 c p q r s * Γf m q p s r = r4 c p q r s * Γf m p q r s := by simp only [Γf, Γs m (md _ q)]; ring
    simp only [e] at this; /-> this : 0 ≤ (S4 fun p q r s => r4 c p q r s * Γf m p q r s) + S4 fun p q r s => r4 c p q r s * Γf m p q r s -/ linarith
  rw [S4_flat]
  --> ⊢ 0 ≤ zC c + tr M M (zB c) (γf m) + (S4 fun p q r s => Ve (p * M + q) (r * M + s) * Γf m p q r s) / 2
  generalize hγ : γf m = γ at *; generalize hΓ : Γf m = Γ at *
  --> γ : Mt;  hγ : γf m = γ
  --> hH : 0 ≤ ∑ i ∈ range M, ∑ j ∈ range M, zH c i j * (δ i j * (12 - 2 * ∑ k ∈ range M, γ k k) - NN m i j)
  --> Γ : M4;  hΓ : Γf m = Γ;  hD : 0 ≤ S4 fun p q r s => r4 c p q r s * Γ p q r s
  --> hS : 0 ≤ S4 fun p q r s => zz c 0 p q r s * (δ q s * γ p r + Γ p s q r - zn c r s * γ p q - zn c p q * γ r s + zn c p q * zn c r s)
  --> hT : 0 ≤ S4 fun p q r s => zz c 1 p q r s * (3 / 2 * (δ q s * γ p r) - Γ p s r q - Γ p s q r / 2)
  --> hQ : 0 ≤ S4 fun p q r s => zz c 2 p q r s * (… - 2 * (δ q s * γ p r) - 2 * (δ p r * γ q s) + δ p s * γ q r + δ q r * γ p s + Γ p q r s)
  --> hU : 0 ≤ zU c * (30 - 10 * ∑ k ∈ range M, γ k k + ∑ p ∈ range M, ∑ q ∈ range M, Γ p q p q)
  --> hO : 0 ≤ zO c * (5 - ∑ k ∈ range 3, γ k k) + ∑ p ∈ range 3, zP c p * (4 * γ p p - ∑ k ∈ range 3, Γ p k p k)
  --> ⊢ 0 ≤ zC c + tr M M (zB c) γ + (S4 fun p q r s => Ve (p * M + q) (r * M + s) * Γ p q r s) / 2
  simp only [NN, hγ, hΓ] at hN hH
  --> hN : 0 ≤ ∑ x ∈ range M, ∑ x_1 ∈ range M, zN c x x_1 * (5 * γ x x_1 - ∑ x_2 ∈ range M, Γ x x_2 x_1 x_2)
  --> hH : 0 ≤ ∑ x ∈ range M, ∑ x_1 ∈ range M, zH c x x_1 * (δ x x_1 * (12 - 2 * ∑ k ∈ range M, γ k k) - (5 * γ x x_1 - ∑ x_2 ∈ range M, Γ x x_2 x_1 x_2))
  have d {p} (hp : p < M) (f : ℕ → ℝ) : ∑ k ∈ range M, δ p k * f k = f p := by simp [δ, hp]
  have d' (p) (hp : p ∈ range M) := d (mem_range.1 hp)
  --> d' : ∀ p ∈ range M, ∀ (f : ℕ → ℝ), ∑ k ∈ range M, δ p k * f k = f p
  have K1 (z : M4) (G : Mt) : S4 (fun p q r s => z p q r s * (δ q s * G p r)) = tr M M (fun p r => ∑ q ∈ range M, z p q r q) G := by
    rw [S4b]; refine scg fun p _ => scg fun r _ => ?_; rw [sum_mul]; /-> p : ℕ;  x✝¹ : p < M;  r : ℕ;  x✝ : r < M  ⊢ ∑ r_1 ∈ range M, ∑ s ∈ range M, (fun p q r s => z p r q s * (δ r s * G p q)) p r r_1 s = ∑ i ∈ range M, z p i r i * G p r -/ exact scg fun q hq => by simp only [mul_left_comm _ (δ _ _), d hq]
  have K2 (z : M4) : S4 (fun p q r s => z p q r s * (δ p r * γ q s)) = tr M M (fun p r => ∑ q ∈ range M, z q p q r) γ := by rw [S4a, S4c, K1]
  have K3 (z : M4) : S4 (fun p q r s => z p q r s * (δ p s * γ q r)) = tr M M (fun p r => ∑ q ∈ range M, z q p r q) γ := by rw [S4a, K1]
  have K4 (z : M4) : S4 (fun p q r s => z p q r s * (δ q r * γ p s)) = tr M M (fun p r => ∑ q ∈ range M, z p q q r) γ := by rw [S4c, K1]
  have K5 (z : M4) : S4 (fun p q r s => z p q r s * (δ p r * δ q s)) = ∑ p ∈ range M, ∑ q ∈ range M, z p q p q :=
    scg fun p hp => scg fun q hq => by simp only [mul_comm (z _ _ _ _), mul_assoc, ← mul_sum, d hp, d hq]
  have K6 (z : M4) : S4 (fun p q r s => z p q r s * (δ p s * δ q r)) = ∑ p ∈ range M, ∑ q ∈ range M, z p q q p := by rw [S4c, K5]
  have K7 (z : M4) : S4 (fun p q r s => z p q r s * (zn c r s * γ p q)) = tr M M (fun p q => ∑ a ∈ range M, ∑ b ∈ range M, z p q a b * zn c a b) γ := by simp only [S4, tr, sum_mul, mul_assoc]
  have K8 (z : M4) : S4 (fun p q r s => z p q r s * (zn c p q * γ r s)) = tr M M (fun p q => ∑ a ∈ range M, ∑ b ∈ range M, z a b p q * zn c a b) γ := by rw [S4b, S4a, S4c, S4b, K7]
  have K9 (z : M4) : S4 (fun p q r s => z p q r s * Γ p s q r) = S4 fun p q r s => z p r s q * Γ p q r s := by rw [S4c, S4b]
  have K0 (z : M4) : S4 (fun p q r s => z p q r s * Γ p s r q) = S4 fun p q r s => z p s r q * Γ p q r s := by rw [S4b, K9]
  simp only [mul_add, mul_sub, mul_left_comm (zz _ _ _ _ _ _) (3/2), mul_left_comm (zz _ _ _ _ _ _) 2, mul_left_comm (zz _ _ _ _ _ _) 4, ← mul_div_assoc (zz _ _ _ _ _ _), S4_add, S4_sub, S4_mul, S4_div] at hS hT hQ
  --> hS : 0 ≤ ((((S4 fun p q r s => zz c 0 p q r s * (δ q s * γ p r)) + S4 fun p q r s => zz c 0 p q r s * Γ p s q r) - S4 fun p q r s => zz c 0 p q r s * (zn c r s * γ p q)) - S4 fun p q r s => zz c 0 p q r s * (zn c p q * γ r s)) + S4 fun p q r s => zz c 0 p q r s * (zn c p q * zn c r s)
  --> hT : 0 ≤ ((3 / 2 * S4 fun p q r s => zz c 1 p q r s * (δ q s * γ p r)) - S4 fun p q r s => zz c 1 p q r s * Γ p s r q) - (S4 fun p q r s => zz c 1 p q r s * Γ p s q r) / 2
  --> hQ : 0 ≤ ((((((4 * S4 fun p q r s => zz c 2 p q r s * (δ p r * δ q s)) - 2 * S4 fun p q r s => zz c 2 p q r s * (δ p s * δ q r)) - 2 * S4 fun p q r s => zz c 2 p q r s * (δ q s * γ p r)) - 2 * S4 fun p q r s => zz c 2 p q r s * (δ p r * γ q s)) + S4 fun p q r s => zz c 2 p q r s * (δ p s * γ q r)) + S4 fun p q r s => zz c 2 p q r s * (δ q r * γ p s)) + S4 fun p q r s => zz c 2 p q r s * Γ p q r s
  rw [K1, K9, K7, K8] at hS; rw [K1, K0, K9] at hT; rw [K5, K6, K1, K2, K3, K4] at hQ
  --> hS : 0 ≤ (tr M M (fun p r => ∑ q ∈ range M, zz c 0 p q r q) γ + S4 fun p q r s => zz c 0 p r s q * Γ p q r s) - tr M M (fun p q => ∑ a ∈ range M, ∑ b ∈ range M, zz c 0 p q a b * zn c a b) γ - tr M M (fun p q => ∑ a ∈ range M, ∑ b ∈ range M, zz c 0 a b p q * zn c a b) γ + …
  --> hT : 0 ≤ (3 / 2 * tr M M (fun p r => ∑ q ∈ range M, zz c 1 p q r q) γ - S4 fun p q r s => zz c 1 p s r q * Γ p q r s) - (S4 fun p q r s => zz c 1 p r s q * Γ p q r s) / 2
  --> hQ : 0 ≤ 4 * ∑ p ∈ range M, ∑ q ∈ range M, zz c 2 p q p q - 2 * ∑ p ∈ range M, ∑ q ∈ range M, zz c 2 p q q p - 2 * tr M M (fun p r => ∑ q ∈ range M, zz c 2 p q r q) γ - 2 * tr M M (fun p r => ∑ q ∈ range M, zz c 2 q p q r) γ + tr M M (fun p r => ∑ q ∈ range M, zz c 2 q p r q) γ + tr M M (fun p r => ∑ q ∈ range M, zz c 2 p q q r) γ + …
  have dd : dl = δ := by ext p q; /-> p q : ℕ  ⊢ dl p q = δ p q -/ simp [dl, δ]
  have o3 (f : ℕ → ℝ) : ∑ p ∈ range M, oc p * f p = ∑ p ∈ range 3, f p := by
    have := T.1.1
    --> this : 3 ≤ M
    rw [← sum_subset (s₁ := range 3) (by intro j; simp; omega) (fun j _ b => by simp [oc, mt mem_range.2 b])]
    --> ⊢ ∑ x ∈ range 3, oc x * f x = ∑ p ∈ range 3, f p
    exact scg fun i hi => by simp [oc, hi]
  have KA (z : ℕ → Mt) : S4 (fun p q r s => (if q ≠ s then 0 else z p q r) * Γ p q r s) = ∑ p ∈ range M, ∑ r ∈ range M, ∑ q ∈ range M, z p q r * Γ p q r q := by
    rw [S4b]; /-> ⊢ (S4 fun p q r s => (if r ≠ s then 0 else z p r q) * Γ p r q s) = … -/ exact scg fun p _ => scg fun r _ => scg fun q hq => by simp [hq]
  simp only [r4, zA, sub_mul, add_mul, div_mul_eq_mul_div, S4_add, S4_sub, S4_div] at hD
  --> hD : 0 ≤ (S4 fun p q r s => Ve (p * M + q) (r * M + s) * Γ p q r s) / 2 - ((((S4 fun p q r s => zz c 0 p r s q * Γ p q r s) - S4 fun p q r s => zz c 1 p s r q * Γ p q r s) - (S4 fun p q r s => zz c 1 p r s q * Γ p q r s) / 2 + S4 fun p q r s => zz c 2 p q r s * Γ p q r s) + S4 fun p q r s => (if q ≠ s then 0 else zH c p r - zN c p r + dl p r * (zU c - oc p * zP c p * oc q)) * Γ p q r s)
  rw [KA] at hD
  --> hD : 0 ≤ … - (… + ∑ p ∈ range M, ∑ r ∈ range M, ∑ q ∈ range M, (zH c p r - zN c p r + …) * Γ p q r q)
  simp only [dd, sub_mul, add_mul, mul_assoc, sum_add_distrib, sum_sub_distrib, ← mul_sum] at hD
  --> hD : 0 ≤ … - (… + (∑ x ∈ range M, ∑ x_1 ∈ range M, zH c x x_1 * ∑ i ∈ range M, Γ x i x_1 i - ∑ x ∈ range M, ∑ x_1 ∈ range M, zN c x x_1 * ∑ i ∈ range M, Γ x i x_1 i + ∑ x ∈ range M, ∑ x_1 ∈ range M, δ x x_1 * (zU c * ∑ i ∈ range M, Γ x i x_1 i - oc x * (zP c x * ∑ i ∈ range M, oc i * Γ x i x_1 i))))
  simp +contextual only [d', o3, sum_sub_distrib, ← mul_sum] at hD
  --> hD : 0 ≤ … - (… + (… + (zU c * ∑ i ∈ range M, ∑ i_1 ∈ range M, Γ i i_1 i i_1 - ∑ p ∈ range 3, zP c p * ∑ i ∈ range 3, Γ p i p i)))
  have KB (f : ℕ → ℝ) : tr M M (fun p r => δ p r * f p) γ = ∑ p ∈ range M, f p * γ p p := scg fun p hp => by simp only [mul_assoc, d hp]
  unfold zB zC; simp only [sum_add_distrib, sum_sub_distrib, ← mul_sum, tr_add, tr_sub, tr_mul, dd, KB]
  simp only [sub_mul, mul_assoc, sum_sub_distrib, o3, ← mul_sum]
  simp +contextual only [mul_sub (zN _ _ _), mul_sub (zH _ _ _), mul_left_comm (zH _ _ _) (δ _ _), mul_left_comm (zH _ _ _) 5, mul_left_comm (zN _ _ _) 5, sum_sub_distrib, d'] at hN hH
  --> hN : 0 ≤ ∑ x ∈ range M, ∑ x_1 ∈ range M, 5 * (zN c x x_1 * γ x x_1) - ∑ x ∈ range M, ∑ x_1 ∈ range M, zN c x x_1 * ∑ x_2 ∈ range M, Γ x x_2 x_1 x_2
  --> hH : 0 ≤ ∑ x ∈ range M, zH c x x * 12 - ∑ x ∈ range M, zH c x x * (2 * ∑ k ∈ range M, γ k k) - (∑ x ∈ range M, ∑ x_1 ∈ range M, 5 * (zH c x x_1 * γ x x_1) - ∑ x ∈ range M, ∑ x_1 ∈ range M, zH c x x_1 * ∑ x_2 ∈ range M, Γ x x_2 x_1 x_2)
  --> ⊢ (long)
  simp only [← mul_sum, ← sum_mul] at hN hH
  --> hN : 0 ≤ 5 * ∑ i ∈ range M, ∑ i_1 ∈ range M, zN c i i_1 * γ i i_1 - …
  --> hH : 0 ≤ (∑ i ∈ range M, zH c i i) * 12 - (∑ i ∈ range M, zH c i i) * (2 * ∑ k ∈ range M, γ k k) - (5 * ∑ i ∈ range M, ∑ i_1 ∈ range M, zH c i i_1 * γ i i_1 - …)
  --> ⊢ (long)
  simp only [tr, S4, sum3] at hS hT hQ hD hO ⊢
  --> hT : 0 ≤ 3 / 2 * ∑ x ∈ range M, ∑ x_1 ∈ range M, (∑ q ∈ range M, zz c 1 x q x_1 q) * γ x x_1 - ∑ x ∈ range M, ∑ x_1 ∈ range M, ∑ x_2 ∈ range M, ∑ x_3 ∈ range M, zz c 1 x x_3 x_2 x_1 * Γ x x_1 x_2 x_3 - (∑ x ∈ range M, ∑ x_1 ∈ range M, ∑ x_2 ∈ range M, ∑ x_3 ∈ range M, zz c 1 x x_2 x_3 x_1 * Γ x x_1 x_2 x_3) / 2
  --> hO : 0 ≤ zO c * (5 - (γ 0 0 + γ 1 1 + γ 2 2)) + (zP c 0 * (4 * γ 0 0 - (Γ 0 0 0 0 + Γ 0 1 0 1 + Γ 0 2 0 2)) + zP c 1 * (4 * γ 1 1 - (Γ 1 0 1 0 + Γ 1 1 1 1 + Γ 1 2 1 2)) + zP c 2 * (4 * γ 2 2 - (Γ 2 0 2 0 + Γ 2 1 2 1 + Γ 2 2 2 2)))
  --> ⊢ (long)
  linarith
end
end BH
end
end

-- Module Up
def Up.Facts : Prop :=
  (((Numerics.«L» + Numerics.«un») ≤ Numerics.«NT») ∧ (∀ «g» : ℕ, «g» < (8 : ℕ) → (∀ «i» : ℕ, «i» < Numerics.«un» → ((Numerics.«L» ≤ (Numerics.«pm» «g» (Numerics.«L» + «i»))) ∧ ((Numerics.«pm» «g» (Numerics.«L» + «i»)) < (Numerics.«L» + Numerics.«un»)))))) ∧
  (∀ «g» : ℕ, «g» … (the rest restates the numerics in Lean)
section
noncomputable section
namespace BH
open QM Numerics Finset Real
def D3 (s : Fin 6 → Fin 6 → ℝ) (a b c : Fin 6) : ℝ := s a a * s b b * s c c - s a a * s b c * s c b - s a b * s b a * s c c + s a b * s b c * s c a + s a c * s b a * s c b - s a c * s b b * s c a
def D6 (s : Fin 6 → Fin 6 → ℝ) := D3 s 0 1 2 * D3 s 3 4 5
theorem det6 (s : Matrix (Fin 6) (Fin 6) ℝ) (h : ∀ i k : Fin 6, ¬(i.val < 3 ↔ k.val < 3) → s i k = 0) : s.det = D6 s := by
  rw [← Matrix.det_submatrix_equiv_self (finSumFinEquiv : Fin 3 ⊕ Fin 3 ≃ Fin 6), ← Matrix.fromBlocks_toBlocks (s.submatrix _ _),
    show Matrix.toBlocks₂₁ _ = 0 from by ext i j; exact h _ _ (by revert i j; decide), Matrix.det_fromBlocks_zero₂₁, Matrix.det_fin_three, Matrix.det_fin_three]; rfl
def ur (s : Fin 6 → Fin 6 → ℝ) (i k : Fin 6) : Fin 6 → Fin 6 → ℝ := fun a b => if a = i then (if b = k then 1 else 0) else s a b
theorem ur_eq (s : Matrix (Fin 6) (Fin 6) ℝ) (i k) : s.updateRow i (Pi.single k 1) = Matrix.of (ur s i k) := by
  ext a b; /-> a b : Fin 6  ⊢ s.updateRow i (Pi.single k 1) a b = Matrix.of (ur s i k) a b -/ simp [Matrix.updateRow_apply, ur, Pi.single_apply]
def ssp : List (Fin 6 × Fin 6) := [(0,0),(0,1),(0,2),(1,0),(1,1),(1,2),(2,0),(2,1),(2,2),(3,3),(3,4),(3,5),(4,3),(4,4),(4,5),(5,3),(5,4),(5,5)]
theorem ssum (F G : Fin 6 → Fin 6 → ℝ) (h : ∀ i k : Fin 6, (i.val < 3 ↔ k.val < 3) → F i k = G i k) :
    ∑ i, ∑ k, sameSpin 3 i k * F i k = (ssp.map fun p => G p.1 p.2).sum := by
  simp [Fin.sum_univ_six, sameSpin, ssp, h, add_assoc]
def so6 (a b : ℕ) (i : Fin 6) : ℕ := if i.val < 3 then st a i else st b (i - 3)
def uo := orbf L un Cu
@[fun_prop] theorem uo_trial (p) : Trial (uo p) := orbf_trial ..
theorem lowd (a b c d : ℕ) (e : ℝ) (s : Matrix (Fin 6) (Fin 6) ℝ) (hs : ∀ i k, s i k = sameSpin 3 i k * us (so6 a c i) (so6 b d k)) (he : e = 8.5 / 2.507 - EU) :
    e * s.det + ∑ i, ∑ k, sameSpin 3 i k * uh (so6 a c i) (so6 b d k) * cofactor s i k +
    (∑ i, ∑ k, ∑ j, ∑ l, sameSpin 3 i k * sameSpin 3 j l * uH4 (so6 a c j) (so6 b d l) (so6 b d k) (so6 a c i) * cofactor₂ s i k j l) / 2 = hel a b c d := by
  have z (i k : Fin 6) (h : ¬(i.val < 3 ↔ k.val < 3)) : s i k = 0 := by rw [hs, sameSpin, if_neg h, zero_mul]
  simp only [mul_assoc, ← mul_sum]
  --> ⊢ e * s.det + ∑ x, ∑ x_1, sameSpin 3 x x_1 * (uh (so6 a c x) (so6 b d x_1) * cofactor s x x_1) + (∑ x, ∑ x_1, sameSpin 3 x x_1 * ∑ i, ∑ i_1, sameSpin 3 i i_1 * (uH4 (so6 a c i) (so6 b d i_1) (so6 b d x_1) (so6 a c x) * cofactor₂ s x x_1 i i_1)) / 2 = hel a b c d
  rw [det6 s z, ssum _ (fun i k => uh (so6 a c i) (so6 b d k) * D6 (ur s i k)), ssum _ _ fun i k h => ssum _ (fun j l => uH4 (so6 a c j) (so6 b d l) (so6 b d k) (so6 a c i) * if j = i then 0 else D6 (ur (ur s i k) j l)) fun j l h' => ?_]
  --> ⊢ e * D6 s + (List.map (fun p => uh (so6 a c p.1) (so6 b d p.2) * D6 (ur s p.1 p.2)) ssp).sum + (List.map (fun p => (List.map (fun p_1 => uH4 (so6 a c p_1.1) (so6 b d p_1.2) (so6 b d p.2) (so6 a c p.1) * if p_1.1 = p.1 then 0 else D6 (ur (ur s p.1 p.2) p_1.1 p_1.2)) ssp).sum) ssp).sum / 2 = hel a b c d
  · simp only [hel, ← he, se, sd, sc, so, sum3, sx, ug, Nat.reduceAdd, Nat.reduceMod]
    have o (a b) : so6 a b 0 = st a 0 ∧ so6 a b 1 = st a 1 ∧ so6 a b 2 = st a 2 ∧ so6 a b 3 = st b 0 ∧ so6 a b 4 = st b 1 ∧ so6 a b 5 = st b 2 := ⟨rfl,rfl,rfl,rfl,rfl,rfl⟩
    have t (i k : Fin 6) (h : i.val < 3 ↔ k.val < 3) : s i k = us (so6 a c i) (so6 b d k) := by rw [hs, sameSpin, if_pos h, one_mul]
    simp only [ssp, List.map, List.sum_cons, List.sum_nil]
    simp (config := {maxSteps := 4000000}) only [D6, D3, ur, Fin.reduceEq, ↓reduceIte, mul_zero, zero_mul, mul_one, one_mul, add_zero, zero_add, sub_zero]
    simp (disch := decide) only [t, o]
    ring
  --> i k : Fin 6;  h : ↑i < 3 ↔ ↑k < 3;  j l : Fin 6;  h' : ↑j < 3 ↔ ↑l < 3
  --> ⊢ uH4 (so6 a c j) (so6 b d l) (so6 b d k) (so6 a c i) * cofactor₂ s i k j l = uH4 (so6 a c j) (so6 b d l) (so6 b d k) (so6 a c i) * if j = i then 0 else D6 (ur (ur s i k) j l)
  · rw [cofactor₂, cofactor, ur_eq, ur_eq, det6]; /-> ⊢ (… * if j = i then 0 else D6 (Matrix.of (ur (Matrix.of (ur s i k)) j l))) = … -/ rfl
    --> ⊢ ∀ (i_1 k_1 : Fin 6), ¬(↑i_1 < 3 ↔ ↑k_1 < 3) → Matrix.of (ur (Matrix.of (ur s i k)) j l) i_1 k_1 = 0
    intro x y hx; have := z x y hx; simp only [ur, Matrix.of_apply]; /-> x y : Fin 6;  hx : ¬(↑x < 3 ↔ ↑y < 3);  this : s x y = 0  ⊢ (if x = j then if y = l then 1 else 0 else if x = i then if y = k then 1 else 0 else s x y) = 0 -/ split_ifs <;> subst_vars <;> first | rfl | assumption | contradiction
  --> ⊢ ∀ (i k : Fin 6), (↑i < 3 ↔ ↑k < 3) → uh (so6 a c i) (so6 b d k) * cofactor s i k = uh (so6 a c i) (so6 b d k) * D6 (ur s i k)
  · intro i k h; rw [cofactor, ur_eq, det6]; /-> i k : Fin 6;  h : ↑i < 3 ↔ ↑k < 3  ⊢ uh (so6 a c i) (so6 b d k) * D6 (Matrix.of (ur s i k)) = uh (so6 a c i) (so6 b d k) * D6 (ur s i k) -/ rfl
    --> i k : Fin 6;  h : ↑i < 3 ↔ ↑k < 3
    --> ⊢ ∀ (i_1 k_1 : Fin 6), ¬(↑i_1 < 3 ↔ ↑k_1 < 3) → Matrix.of (ur s i k) i_1 k_1 = 0
    intro x y hx; have := z x y hx; simp only [ur, Matrix.of_apply]; /-> x y : Fin 6;  hx : ¬(↑x < 3 ↔ ↑y < 3);  this : s x y = 0  ⊢ (if x = i then if y = k then 1 else 0 else s x y) = 0 -/ split_ifs <;> subst_vars <;> first | rfl | assumption | contradiction
theorem ynorm (a b : ℝ) : ‖(!₂[0,a,0] : Space) - !₂[0,b,0]‖ = |a-b| := by
  rw [← sqrt_sq (norm_nonneg _), nsq]; /-> ⊢ √((!₂[0, a, 0].ofLp 0 - !₂[0, b, 0].ofLp 0) ^ 2 + (!₂[0, a, 0].ofLp 1 - !₂[0, b, 0].ofLp 1) ^ 2 + (!₂[0, a, 0].ofLp 2 - !₂[0, b, 0].ofLp 2) ^ 2) = |a - b| -/ simp [sqrt_sq_eq_abs]
theorem nrep : nuclearRepulsion nuclei = 8.5 / 2.507 := by
  simp only [nuclei, nuclearRepulsion, List.map, ynorm]; /-> ⊢ [4 * 1 / |0 - 2.507|, 4 * 1 / |0 - -2.507|].sum + ([1 * 1 / |2.507 - -2.507|].sum + ([].sum + 0)) = 8.5 / 2.507 -/ norm_num
abbrev mol := molecule 6 3 nuclei
theorem upper (H : Gs.Facts) (U : Up.Facts) : mol.groundEnergy < EU := by
  obtain ⟨b, h1, h2, h3, h4, h5, -⟩ := U
  --> b : L + un ≤ NT ∧ ∀ g < 8, ∀ i < un, L ≤ pm g (L + i) ∧ pm g (L + i) < L + un
  --> h1 : ∀ g < 8, ∀ a < un, ∀ p < uM, Cu (pm g (L + a)) p = usg g p * Cu (L + a) p
  --> h2 : ∀ a < un, ∀ b < un, ukg a b < 8 ∧ ukk a b < unk ∧ (uka (ukk a b) = pm (ukg a b) (L + a) ∧ ukb (ukk a b) = pm (ukg a b) (L + b) ∨ ukb (ukk a b) = pm (ukg a b) (L + a) ∧ uka (ukk a b) = pm (ukg a b) (L + b))
  --> h3 : ∀ a < un, urg a < 8 ∧ ura (urk a) < un ∧ L + ura (urk a) = pm (urg a) (L + a)
  --> h4 : ∀ i < nd, ∀ k < 3, st (da i) k < uM ∧ st (db i) k < uM
  --> h5 : ∑ i ∈ range nd, ∑ j ∈ range nd, dc i * hel (da i) (da j) (db i) (db j) * dc j < 0
  have EL := elements_molecule 6 3 nuclei
  --> EL : Elements (form (molecule 6 3 nuclei)) (nuclearRepulsion nuclei) (form₁ fun y => -(List.map (fun n => n.1 / ‖y - n.2‖) nuclei).sum) fun ρ σ => ∫ (y : Space) (z : Space), ρ y * σ z / ‖y - z‖
  let v : Space → ℝ := fun y => -(nuclei.map fun n => n.1 / ‖y - n.2‖).sum
  have hv : v = fun y => -(4 * (1/‖y - !₂[0,0,0]‖) + 1/‖y - !₂[0,2.507,0]‖ + 1/‖y - !₂[0,-2.507,0]‖) := by ext; simp only [v, nuclei, List.map, List.sum_cons, List.sum_nil]; /-> x✝ : Space  ⊢ -(4 / ‖x✝ - !₂[0, 0, 0]‖ + (1 / ‖x✝ - !₂[0, 2.507, 0]‖ + (1 / ‖x✝ - !₂[0, -2.507, 0]‖ + 0))) = -(4 * (1 / ‖x✝ - !₂[0, 0, 0]‖) + 1 / ‖x✝ - !₂[0, 2.507, 0]‖ + 1 / ‖x✝ - !₂[0, -2.507, 0]‖) -/ ring
  have e0 (p q) : ∫ y, uo p y * uo q y = us p q := by
    unfold uo orbf; rw [int_lc2 (fun _ _ => by fun_prop)]; simp only [Sm_eq]; /-> ⊢ (bil un un (fun i j => Sm (L + i) (L + j)) (fun a => Cu (L + a) p) fun a => Cu (L + a) q) = us p q -/ rfl
  have e1 (p q) : form₁ v (uo p) (uo q) = uh p q := by
    refine (EL.one_combine (b := fun a => gg (L+a)) (M := un) (U := fun p a => Cu (L+a) p) (V := fun p a => Cu (L+a) p) (fun _ _ => gg_trial _) p q).trans (scg fun a _ => scg fun b _ => ?_)
    --> a : ℕ;  x✝¹ : a < un;  b : ℕ;  x✝ : b < un
    --> ⊢ Cu (L + a) p * form₁ (fun y => -(List.map (fun n => n.1 / ‖y - n.2‖) nuclei).sum) (gg (L + a)) (gg (L + b)) * Cu (L + b) q = Cu (L + a) p * uh0 a b * Cu (L + b) q
    congr 2; change form₁ v _ _ = _
    --> ⊢ form₁ v (gg (L + a)) (gg (L + b)) = uh0 a b
    rw [form₁_eq (by rw [hv]; fun_prop) (gg_trial _) (gg_trial _), ← sum_div, Tm_eq, gg_pot, hv]
    --> ⊢ Tm (L + a) (L + b) / 2 + Sm (L + a) (L + b) * ∫ (x : Space), (fun y => -(4 * (1 / ‖y - !₂[0, 0, 0]‖) + 1 / ‖y - !₂[0, 2.507, 0]‖ + 1 / ‖y - !₂[0, -2.507, 0]‖)) x * cl (ps (L + a) (L + b)) (pct (L + a) (L + b)) x = uh0 a b
    have := cl_trial (P := pct (L+a) (L+b)) (ps_pos (L+a) (L+b))
    --> this : Trial (cl (ps (L + a) (L + b)) (pct (L + a) (L + b)))
    simp only [neg_mul, add_mul, mul_assoc]; isplit
    --> ⊢ Tm (L + a) (L + b) / 2 + Sm (L + a) (L + b) * -(((4 * ∫ (a_1 : Space), 1 / ‖a_1 - !₂[0, 0, 0]‖ * cl (ps (L + a) (L + b)) (pct (L + a) (L + b)) a_1) + ∫ (a_1 : Space), 1 / ‖a_1 - !₂[0, 2.507, 0]‖ * cl (ps (L + a) (L + b)) (pct (L + a) (L + b)) a_1) + ∫ (a_1 : Space), 1 / ‖a_1 - !₂[0, -2.507, 0]‖ * cl (ps (L + a) (L + b)) (pct (L + a) (L + b)) a_1) = uh0 a b
    simp only [cl_coul (ps_pos _ _), nsq, uh0, nuc]; simp [pct]; ring
  have e2 {p q r s} (hp : p < uM) (hq : q < uM) (hr : r < uM) (hs : s < uM) : ∫ y, ∫ z, (uo p * uo q) y * (uo r * uo s) z / ‖y - z‖ = uH4 r s q p := by
    have w : Weight fun x : Space => 1/‖x‖ := by fun_prop
    refine Eq.trans ?_ (eri_ok H cof b h1 h2 h3 hp hq hr hs).symm
    --> ⊢ ∫ (y : Space) (z : Space), (uo p * uo q) y * (uo r * uo s) z / ‖y - z‖ = t4 L un Cu (prim cof) p q r s
    have := int2_t4 w L un Cu p q r s
    --> this : int2 (fun x => 1 / ‖x‖) (orbf L un Cu p) (orbf L un Cu q) (orbf L un Cu r) (orbf L un Cu s) = t4 L un Cu (fun a b c d => int2 (fun x => 1 / ‖x‖) (gg a) (gg b) (gg c) (gg d)) p q r s
    simp only [int2, gg_two w, cl_coul (add_pos (ps_pos _ _) (ps_pos _ _)), d4_eq] at this
    --> this : ∫ (x : Space) (y : Space), orbf L un Cu p x * orbf L un Cu q x * (orbf L un Cu r y * orbf L un Cu s y) * (1 / ‖x - y‖) = t4 L un Cu (fun a b c d => Sm a b * Sm c d * cof (ps a b + ps c d) (d4 a b c d)) p q r s
    simp only [mul_one_div] at this; /-> this : ∫ (x : Space) (y : Space), … / ‖x - y‖ = … -/ exact this
  let D (i) := slater 3 fun k => uo (so6 (da i) (db i) k)
  have hD (i) : Trial (D i) := trial_slater fun _ => uo_trial _
  have lt {i} (hi : i < nd) (k) : so6 (da i) (db i) k < uM := by
    unfold so6; split_ifs with h; exact (h4 i hi _ h).1; /-> h : ¬↑k < 3  ⊢ st (db i) (↑k - 3) < uM -/ exact (h4 i hi _ (by omega)).2
  refine (regular_molecule _ _ _).groundEnergy_lt (φ := fun x => ∑ i ∈ range nd, dc i * D i x) ((smoothable_pauli 3).admits (by fun_prop) fun i j a b x => ?_) ?_
  --> i j : Fin 6;  a : i ≠ j;  b : ↑i < 3 ↔ ↑j < 3;  x : Fin 6 → Space
  --> ⊢ ∑ i_1 ∈ range nd, dc i_1 * D i_1 (x ∘ ⇑(Equiv.swap i j)) = -∑ i ∈ range nd, dc i * D i x
  · simp only [D, pauli_slater _ i j a b x, mul_neg, sum_neg_distrib]
  --> ⊢ ((molecule 6 3 nuclei).energy fun x => ∑ i ∈ range nd, dc i * D i x) < EU * ∫ (x : Config 6), (∑ i ∈ range nd, dc i * D i x) ^ 2
  rw [← form_self, form_sum_sum (regular_molecule _ _ _).weight _ _ _ _ (fun _ _ => hD _) (fun _ _ => hD _)]
  --> ⊢ ∑ i ∈ range nd, ∑ j ∈ range nd, dc i * form (molecule 6 3 nuclei) (D i) (D j) * dc j < …
  simp only [sq]; rw [integral_sum_mul_sum _ _ _ _ (fun _ _ _ _ => by fun_prop), ← sub_neg]
  --> ⊢ … - EU * ∑ i ∈ range nd, ∑ j ∈ range nd, (dc i * ∫ (x : Config 6), D i x * D j x) * dc j < 0
  refine lt_of_eq_of_lt ?_ h5
  --> ⊢ … = ∑ i ∈ range nd, ∑ j ∈ range nd, dc i * hel (da i) (da j) (db i) (db j) * dc j
  simp only [mul_sum, ← sum_sub_distrib]; refine scg fun i hi => scg fun j hj => ?_
  --> i : ℕ;  hi : i < nd;  j : ℕ;  hj : j < nd  ⊢ … - EU * (… * dc j) = …
  let s : Matrix (Fin 6) (Fin 6) ℝ := .of fun a k => sameSpin 3 a k * us (so6 (da i) (db i) a) (so6 (da j) (db j) k)
  have hs (a k) : s a k = sameSpin 3 a k * ∫ y, uo (so6 (da i) (db i) a) y * uo (so6 (da j) (db j) k) y := by rw [e0]; /-> ⊢ s a k = sameSpin 3 a k * us (so6 (da i) (db i) a) (so6 (da j) (db j) k) -/ rfl
  rw [← lowd _ _ _ _ _ s (fun _ _ => rfl) rfl, EL.lowdin (fun _ => uo_trial _) (fun _ => uo_trial _) hs, elements_overlap.lowdin (fun _ => uo_trial _) (fun _ => uo_trial _) hs]
  simp only [v] at e1
  --> e1 : ∀ (p q : ℕ), form₁ (fun y => -(List.map (fun n => n.1 / ‖y - n.2‖) nuclei).sum) (uo p) (uo q) = uh p q
  --> ⊢ (long)
  simp only [e1, e2 (lt hi _) (lt hj _) (lt hi _) (lt hj _), nrep, Pi.zero_apply, mul_zero, zero_mul, sum_const_zero]; ring
end BH
end
end

-- Module Pot
def Pot.Facts : Prop :=
  (((0 : ℝ) < Numerics.«wo») ∧ (((0 : ℝ) < Numerics.«vo») ∧ (((0 : ℕ) < Numerics.«nm») ∧ (((Numerics.«mesh» (0 : ℕ)) = (0 : ℝ)) ∧ (((Numerics.«mesh» Numerics.«nm») = (0 : ℝ)) ∧ (∀ «k» : ℕ, «k» < Numerics.«vK» → (((0 : ℝ) ≤ (Numerics.«va» «k»)) ∧ ((0 : ℝ) ≤ (Numerics.«vc» … (the rest restates the numerics in Lean)
section
noncomputable section
namespace BH
open QM Numerics Finset Real
def vt (r : ℝ) : ℝ := ∑ k ∈ range vK, vc k * exp (-va k * r^2)
def nR (a : ℕ) : Space := !₂[0, nY a * 2.507, 0]
section
variable (P : Pot.Facts)
include P
theorem radA {a r} (ha : a < 3) (hr : 0 < r) : -0.00011 ≤ eH / r^2 + -nZ a / r + nZ a * softCoulomb (1/√(wo+vo)) r + ∑ u ∈ range nU, cn a u * exp (-ex (nP+u) * r^2) := by
  have ⟨_, _, n, m0, m1, _⟩ := P.1
  --> left✝¹ : 0 < wo;  left✝ : 0 < vo;  n : 0 < nm;  m0 : mesh 0 = 0;  m1 : mesh nm = 0
  --> right✝ : ∀ k < vK, 0 ≤ va k ∧ 0 ≤ vc k
  have := ((((minorant_poles eH (-nZ a) (.inl (by unfold eH; norm_num))).add (minorant_soft _ _)).add (.sum fun u _ => minorant_gaussian (cn a u) (ex_pos (nP+u)).le)).le (g := mesh) (x := r) (P.2.2.1 a ha) n m0.ge hr (m0.trans_le hr.le) (.inl m1))
  --> this : -11e-5 ≤ eH / r ^ 2 + -nZ a / r + nZ a * softCoulomb (1 / √(wo + vo)) r + ∑ j ∈ range nU, cn a j * rexp (-ex (nP + j) * r ^ 2)
  exact this
theorem radB {r} (hr : 0 < r) : softCoulomb (1/√(wo+wo)) r + vt r - e0 ≤ 1 / r := by
  have ⟨_, _, n, m0, m1, v⟩ := P.1
  --> left✝¹ : 0 < wo;  left✝ : 0 < vo;  n : 0 < nm;  m0 : mesh 0 = 0;  m1 : mesh nm = 0
  --> v : ∀ k < vK, 0 ≤ va k ∧ 0 ≤ vc k
  have := (((minorant_poles 0 1 (by simp)).add (minorant_soft (-1) (1/√(wo+wo)))).add (.sum fun u hu => minorant_gaussian (-vc u) (v u hu).1)).le (g := mesh) P.2.2.2.1 n m0.ge hr (m0.trans_le hr.le) (.inl m1)
  --> this : -e0 ≤ 0 / r ^ 2 + 1 / r + -1 * softCoulomb (1 / √(wo + wo)) r + ∑ j ∈ range vK, -vc j * rexp (-va j * r ^ 2)
  simp only [neg_mul (vc _), sum_neg_distrib, zero_div] at this; unfold vt; /-> this : -e0 ≤ 0 + 1 / r + -1 * softCoulomb (1 / √(wo + wo)) r + -∑ x ∈ range vK, vc x * rexp (-va x * r ^ 2)  ⊢ softCoulomb (1 / √(wo + wo)) r + ∑ k ∈ range vK, vc k * rexp (-va k * r ^ 2) - e0 ≤ 1 / r -/ linarith
theorem radC (T : Two.Facts) {r} (hr : 0 ≤ r) : 1 ≤ mf r * vt r := by
  have ⟨_, _, n, m0, m1, v⟩ := P.1
  --> left✝¹ : 0 < wo;  left✝ : 0 < vo;  n : 0 < nm;  m0 : mesh 0 = 0;  m1 : mesh nm = 0
  --> v : ∀ k < vK, 0 ≤ va k ∧ 0 ≤ vc k
  refine closure_minimal (s := Set.Ioi 0) (t := {r | 1 ≤ mf r * vt r}) (fun r (hr : 0 < r) => ?_) (isClosed_le continuous_const (by unfold mf vt; fun_prop)) (by simpa)
  --> hr✝ : 0 ≤ r✝;  hr : 0 < r  ⊢ r ∈ {r | 1 ≤ mf r * vt r}
  have := ((Minorant.sum fun l hl => .sum fun u hu => minorant_gaussian (if ma l + va u = 0 then 0 else mc l * vc u) (add_nonneg (T.1.2.1 l hl) (v u hu).1)).le (g := mesh) P.2.2.2.2.1 n m0.ge hr (m0.trans_le hr.le) (.inl m1))
  --> this : 1 - cinf ≤ ∑ j ∈ range mK, ∑ j_1 ∈ range vK, (if ma j + va j_1 = 0 then 0 else mc j * vc j_1) * rexp (-(ma j + va j_1) * r ^ 2)
  refine (sub_le_iff_le_add.1 this).trans_eq ?_
  --> ⊢ ∑ j ∈ range mK, ∑ j_1 ∈ range vK, (if ma j + va j_1 = 0 then 0 else mc j * vc j_1) * rexp (-(ma j + va j_1) * r ^ 2) + cinf = mf r * vt r
  simp only [mf, vt, sum_mul_sum, cinf, ← sum_add_distrib]; refine scg fun l _ => scg fun u _ => ?_
  --> l : ℕ;  x✝¹ : l < mK;  u : ℕ;  x✝ : u < vK
  --> ⊢ ((if ma l + va u = 0 then 0 else mc l * vc u) * rexp (-(ma l + va u) * r ^ 2) + if ma l + va u = 0 then mc l * vc u else 0) = mc l * rexp (-ma l * r ^ 2) * (vc u * rexp (-va u * r ^ 2))
  rw [mul_mul_mul_comm, ← exp_add, ← add_mul, ← neg_add]; /-> ⊢ … = mc l * vc u * rexp (-(ma l + va u) * r ^ 2) -/ split_ifs with h <;> simp [h]
theorem pot1 {y : Space} (h : ∀ a, y ≠ nR a) : vv y - kap - 0.00033 + (nuclei.map fun n => n.1 / ‖y - n.2‖).sum ≤ ∑ a ∈ range 3, nZ a * softCoulomb (1/√(wo+vo)) ‖y - nR a‖ := by
  have := sum_le_sum (s := range 3) fun a ha => radA P (mem_range.1 ha) (norm_pos_iff.2 (sub_ne_zero.2 (h a)))
  --> this : ∑ i ∈ range 3, -11e-5 ≤ ∑ i ∈ range 3, (eH / ‖y - nR i‖ ^ 2 + -nZ i / ‖y - nR i‖ + nZ i * softCoulomb (1 / √(wo + vo)) ‖y - nR i‖ + ∑ u ∈ range nU, cn i u * rexp (-ex (nP + u) * ‖y - nR i‖ ^ 2))
  have e : ∑ a ∈ range 3, ∑ u ∈ range nU, cn a u * exp (-ex (nP+u) * ‖y - nR a‖^2) = UU y := by
    rw [sum_comm]; refine scg fun u hu => ?_
    --> u : ℕ;  hu : u < nU
    --> ⊢ ∑ x ∈ range 3, cn x u * rexp (-ex (nP + u) * ‖y - nR x‖ ^ 2) = (fun u => cu (nP + u)) u * (fun u => gg (nP + u)) u y
    obtain ⟨a, b, c | c | c⟩ := P.2.1 u hu <;> norm_num [sum3, cn, nY, nR, gg, ctr, cc, a, b, c]
  have r : nR 0 = !₂[0,0,0] ∧ nR 1 = !₂[0,2.507,0] ∧ nR 2 = !₂[0,-2.507,0] ∧ nZ 0 = 4 ∧ nZ 1 = 1 ∧ nZ 2 = 1 := by simp [nR, nY, nZ]
  rw [sum_add_distrib, e] at this
  --> this : ∑ i ∈ range 3, -11e-5 ≤ ∑ x ∈ range 3, (eH / ‖y - nR x‖ ^ 2 + -nZ x / ‖y - nR x‖ + nZ x * softCoulomb (1 / √(wo + vo)) ‖y - nR x‖) + UU y
  simp only [sum3, r, vv, hd, nuclei, List.map, List.sum_cons, List.sum_nil] at this ⊢
  --> this : -11e-5 + -11e-5 + -11e-5 ≤ eH / ‖y - !₂[0, 0, 0]‖ ^ 2 + -4 / ‖y - !₂[0, 0, 0]‖ + 4 * softCoulomb (1 / √(wo + vo)) ‖y - !₂[0, 0, 0]‖ + (eH / ‖y - !₂[0, 2.507, 0]‖ ^ 2 + -1 / ‖y - !₂[0, 2.507, 0]‖ + 1 * softCoulomb (1 / √(wo + vo)) ‖y - !₂[0, 2.507, 0]‖) + (eH / ‖y - !₂[0, -2.507, 0]‖ ^ 2 + -1 / ‖y - !₂[0, -2.507, 0]‖ + 1 * softCoulomb (1 / √(wo + vo)) ‖y - !₂[0, -2.507, 0]‖) + UU y
  --> ⊢ kap - UU y - eH * (1 / ‖y - !₂[0, 0, 0]‖ ^ 2 + 1 / ‖y - !₂[0, 2.507, 0]‖ ^ 2 + 1 / ‖y - !₂[0, -2.507, 0]‖ ^ 2) - kap - 33e-5 + (4 / ‖y - !₂[0, 0, 0]‖ + (1 / ‖y - !₂[0, 2.507, 0]‖ + (1 / ‖y - !₂[0, -2.507, 0]‖ + 0))) ≤ 4 * softCoulomb (1 / √(wo + vo)) ‖y - !₂[0, 0, 0]‖ + 1 * softCoulomb (1 / √(wo + vo)) ‖y - !₂[0, 2.507, 0]‖ + 1 * softCoulomb (1 / √(wo + vo)) ‖y - !₂[0, -2.507, 0]‖
  linear_combination this
end
def VR (x : Config 6) := mol.potential x - ∑ i, vv (x i)
@[fun_prop] theorem mol_w : Weight mol.potential := (regular_molecule _ _ _).weight
@[fun_prop] theorem vvi_w (i : Fin 6) : Weight fun x : Config 6 => vv (x i) := by fun_prop
@[fun_prop] theorem VR_w : Weight VR := by unfold VR; /-> ⊢ Weight fun x => mol.potential x - ∑ i, vv (x i) -/ fun_prop
theorem pot (P : Pot.Facts) : ∀ᵐ x : Config 6, Eb + ∑ i, ∑ j ∈ Iio i, vt ‖x i - x j‖ ≤ VR x := by
  filter_upwards [ae_distinct (N := 6), ae_all_iff.2 fun i : Fin 6 => ae_particle (ae_all_iff.2 fun a => volume.ae_ne (nR a)) i] with x d n
  --> x : Config 6;  d : ∀ (i j : Fin 6), i ≠ j → x i ≠ x j;  n : ∀ (i : Fin 6) (i_1 : ℕ), x i ≠ nR i_1
  have o := onsager_clouds x (w := fun _ => wo) (fun _ => P.1.1) (range 3) nZ nR (v := fun _ => vo) fun _ _ => P.1.2.1
  --> o : ∑ i, (∑ a ∈ range 3, nZ a * softCoulomb (1 / √(wo + vo)) ‖x i - nR a‖ - 1 / √(2 * π * wo)) - (∑ a ∈ range 3, ∑ b ∈ range 3, nZ a * softCoulomb (1 / √(vo + vo)) ‖nR a - nR b‖ * nZ b) / 2 ≤ ∑ i, ∑ j < i, softCoulomb (1 / √(wo + wo)) ‖x i - x j‖
  have a := sum_le_sum (s := univ) fun i _ => pot1 P (n i)
  --> a : ∑ i, (vv (x i) - kap - 33e-5 + (List.map (fun n => n.1 / ‖x i - n.2‖) nuclei).sum) ≤ ∑ i, ∑ a ∈ range 3, nZ a * softCoulomb (1 / √(wo + vo)) ‖x i - nR a‖
  have b := sum_le_sum (s := univ) fun i _ => sum_le_sum (s := Iio i) fun j hj => radB P (norm_pos_iff.2 (sub_ne_zero.2 (d i j (mem_Iio.1 hj).ne')))
  --> b : ∑ i, ∑ i_1 < i, (softCoulomb (1 / √(wo + wo)) ‖x i - x i_1‖ + vt ‖x i - x i_1‖ - e0) ≤ ∑ i, ∑ i_1 < i, 1 / ‖x i - x i_1‖
  have e (a b) : softCoulomb (1/√(vo+vo)) ‖nR a - nR b‖ = sof (1/√(vo+vo)) |nY a * 2.507 - nY b * 2.507| := by rw [nR, nR, ynorm, softCoulomb_eq_boys]; /-> ⊢ 2 * (1 / √(vo + vo)) / √π * boys 0 ((1 / √(vo + vo)) ^ 2 * |nY a * 2.507 - nY b * 2.507| ^ 2) = … -/ rfl
  have c : ∑ i : Fin 6, ∑ _j ∈ Iio i, e0 = 15 * e0 := by simp [Fin.sum_univ_six]; /-> ⊢ e0 + 2 * e0 + 3 * e0 + 4 * e0 + 5 * e0 = 15 * e0 -/ ring
  have c6 (r : ℝ) : ∑ _i : Fin 6, r = 6 * r := by simp
  simp only [VR, molecule, coulomb, nrep, Eb, e, sum_sub_distrib, sum_add_distrib, c, c6] at o a b ⊢
  --> o : ∑ x_1, ∑ a ∈ range 3, nZ a * softCoulomb (1 / √(wo + vo)) ‖x x_1 - nR a‖ - 6 * (1 / √(2 * π * wo)) - (∑ x ∈ range 3, ∑ x_1 ∈ range 3, nZ x * sof (1 / √(vo + vo)) |nY x * 2.507 - nY x_1 * 2.507| * nZ x_1) / 2 ≤ …
  --> a : ∑ x_1, vv (x x_1) - 6 * kap - 6 * 33e-5 + ∑ x_1, (List.map (fun n => n.1 / ‖x x_1 - n.2‖) nuclei).sum ≤ …
  --> b : ∑ x_1, ∑ x_2 < x_1, softCoulomb (1 / √(wo + wo)) ‖x x_1 - x x_2‖ + ∑ x_1, ∑ x_2 < x_1, vt ‖x x_1 - x x_2‖ - 15 * e0 ≤ ∑ i, ∑ i_1 < i, 1 / ‖x i - x i_1‖
  --> ⊢ 8.5 / 2.507 - 15 * e0 - 6 * (1 / √(2 * π * wo)) - 6 * kap - 198e-5 - (∑ a ∈ range 3, ∑ b ∈ range 3, nZ a * sof (1 / √(vo + vo)) |nY a * 2.507 - nY b * 2.507| * nZ b) / 2 + ∑ i, ∑ j < i, vt ‖x i - x j‖ ≤ ∑ x_1, ∑ j < x_1, 1 / ‖x x_1 - x j‖ - ∑ x_1, (List.map (fun n => n.1 / ‖x x_1 - n.2‖) nuclei).sum + 8.5 / 2.507 - ∑ i, vv (x i)
  linarith
def CE (c : ℕ) (ψ : Config 6 → ℝ) := (∫ x, VR x * ψ x ^ 2) + tr L L XT (g1 ψ gg) + tr M M (zB c) (g1 ψ chi) - Ec c * ∫ x, ψ x ^ 2
theorem cert (H : Gs.Facts) (B : Base.Facts) (T : Two.Facts) (S : Sos.Facts) (P : Pot.Facts) :
    ∃ F, ∀ c < 4, ∀ ψ, Test ψ → Pauli 3 ψ → (c = 0 → ell F ψ = 0) → 0 ≤ CE c ψ := by
  have dm (p) : md 0 p / 2 = p ∧ md 1 p / 2 = p ∧ md 0 p % 2 = 0 ∧ md 1 p % 2 = 1 := by unfold md; /-> ⊢ (2 * p + 0) / 2 = p ∧ (2 * p + 1) / 2 = p ∧ (2 * p + 0) % 2 = 0 ∧ (2 * p + 1) % 2 = 1 -/ omega
  obtain ⟨F, hF, h⟩ := exists_md (N := 6) (up := 3) (n := 2*M) (· % 2) (f := fun p => chi (p/2)) (by simp) (fun _ _ => (chi_trial _).rapid) (fun x => by
    --> x : ℕ → ℝ
    have a (s) := T.2.2.2.2.2.2.2.2.2.2.1 fun p => x (md s p)
    --> a : ∀ (s : ℕ), 0 ≤ ∑ i ∈ range M, ∑ j ∈ range M, x (md s i) * (fun p q => ↑(if p = q then 1 else 0) - SP p q) i j * x (md s j)
    refine (add_nonneg (a 0) (a 1)).trans_eq ?_
    --> ⊢ ∑ i ∈ range M, ∑ j ∈ range M, x (md 0 i) * (fun p q => ↑(if p = q then 1 else 0) - SP p q) i j * x (md 0 j) + ∑ i ∈ range M, ∑ j ∈ range M, x (md 1 i) * (fun p q => ↑(if p = q then 1 else 0) - SP p q) i j * x (md 1 j) = …
    simp only [sum_md, dm, δm, SP_eq]; simp [SpinOrbitals.δ, sum_add_distrib])
  --> F : ℕ → FockSpace.Label × Space → ℝ;  hF : ∀ (p : ℕ), FockSpace.Tame (F p)
  refine ⟨F, fun c hc => ?_⟩
  --> c : ℕ;  hc : c < 4
  have K (ψ) (hψ : Test ψ) (hP : Pauli 3 ψ) (h0 : c = 0 → ell F ψ = 0) (n : ∫ x, ψ x ^ 2 = 1) : 0 ≤ CE c ψ := by
    obtain ⟨m, m0, ma, m1, m2⟩ := h ψ hP hψ.rapid n
    --> m : SpinOrbitals (fun x => x % 2) (spinCount 6 3);  m0 : m.Ψ = Fock.embed 3 ψ
    --> ma : ∀ (p : ℕ), m.a p = FockSpace.remove (F p)
    --> m1 : ∀ p < 2 * M, ∀ q < 2 * M, p % 2 = q % 2 → m.γ p q = spinRdm₁ 3 ψ (p % 2) (chi (p / 2)) (chi (q / 2))
    --> m2 : ∀ p < 2 * M, ∀ q < 2 * M, ∀ r < 2 * M, ∀ s < 2 * M, p % 2 = r % 2 → q % 2 = s % 2 → m.Γ p q r s = spinRdm₂ 3 ψ (p % 2) (q % 2) (chi (p / 2)) (chi (q / 2)) (chi (r / 2)) (chi (s / 2))
    have s := sos m T S hc fun e => by rw [m0, funext ma]; /-> e : c = 0  ⊢ (AL (fun x => FockSpace.remove (F x)) (List.range 6)) (Fock.embed 3 ψ) = 0 -/ exact ell_null hF hψ.rapid (h0 e)
    --> s : 0 ≤ zC c + tr M M (zB c) (γf m) + (tr M2 M2 Ve fun P Q => Γf m (P / M) (P % M) (Q / M) (Q % M)) / 2
    have l {p} (h : p < M) : md 0 p < 2*M ∧ md 1 p < 2*M := by unfold md; /-> ⊢ 2 * p + 0 < 2 * M ∧ 2 * p + 1 < 2 * M -/ omega
    have e1 : tr M M (zB c) (γf m) = tr M M (zB c) (g1 ψ chi) := scg fun p hp => scg fun q hq => by simp only [γf, g1, m1, l hp, l hq, dm]
    have e2 : tr M2 M2 Ve (fun P Q => Γf m (P/M) (P%M) (Q/M) (Q%M)) = tr M2 M2 Ve (g2 ψ) := scg fun p hp => scg fun q hq => by
      --> p : ℕ;  hp : p < M2;  q : ℕ;  hq : q < M2
      --> ⊢ Ve p q * (fun P Q => Γf m (P / M) (P % M) (Q / M) (Q % M)) p q = Ve p q * g2 ψ p q
      simp only [Γf, g2, sum2, m2, l (dvM hp), l (dvM hq), l (mdM hp), l (mdM hq), dm, add_assoc]
    have v := P.1.2.2.2.2.2
    --> v : ∀ k < vK, 0 ≤ va k ∧ 0 ≤ vc k
    obtain ⟨w, hw, ws⟩ : ∃ w : (n : ℕ) → Fin n → Fin n → Config n → ℝ, (∀ n i j x, w n i j x = vt ‖x i - x j‖) ∧ ∀ n i j, Slow (w n i j) :=
      ⟨_, fun _ _ _ _ => rfl, fun n i j => slow_g (fun k hk => (v k hk).1) (by fun_prop)⟩
    have t := two H B T (w := w 2 0 1) (by have := ws 2 0 1; fun_prop) (fun y => by
      --> y : Config 2  ⊢ 0 ≤ w 2 0 1 y ∧ 1 ≤ Km (y 0 - y 1) * w 2 0 1 y
      rw [hw]; exact ⟨sum_nonneg fun k hk => mul_nonneg (v k (mem_range.1 hk)).2 (exp_pos _).le, radC P T (norm_nonneg _)⟩) hψ hP
    --> t : tr M2 M2 Ve (g2 ψ) ≤ 2 * tr L L XT (g1 ψ gg) + ∑ i, ∑ j < i, ((∫ (x : Config 6), w 2 0 1 ![x i, x j] * ψ x ^ 2) + ∫ (x : Config 6), w 2 0 1 ![x j, x i] * ψ x ^ 2)
    have I (i j) : Integrable fun x => w 6 i j x * ψ x ^ 2 := by have := ws 6 i j; /-> this : Slow (w 6 i j) -/ fun_prop
    have p : ∫ x, (Eb * ψ x ^ 2 + ∑ i, ∑ j ∈ Iio i, w 6 i j x * ψ x ^ 2) ≤ ∫ x, VR x * ψ x ^ 2 :=
      integral_mono_ae (by fun_prop) (by fun_prop) ((pot P).mono fun x hx => by simp only [hw, ← sum_mul, ← add_mul]; /-> x : Config 6;  hx : Eb + ∑ i, ∑ j < i, vt ‖x i - x j‖ ≤ VR x  ⊢ (Eb + ∑ i, ∑ i_1 < i, vt ‖x i - x i_1‖) * ψ x ^ 2 ≤ VR x * ψ x ^ 2 -/ gcongr)
    isplit at p
    --> p : (Eb * ∫ (a : Fin 6 → Space), ψ a ^ 2) + ∑ x, ∑ i < x, ∫ (a : Fin 6 → Space), w 6 x i a * ψ a ^ 2 ≤ ∫ (x : Config 6), VR x * ψ x ^ 2
    have e (i j) : (∫ x, w 2 0 1 ![x i, x j] * ψ x ^ 2) + ∫ x, w 2 0 1 ![x j, x i] * ψ x ^ 2 = 2 * ∫ x, w 6 i j x * ψ x ^ 2 := by simp [hw, norm_sub_rev, two_mul]
    simp only [e, ← mul_sum] at t
    --> t : tr M2 M2 Ve (g2 ψ) ≤ 2 * tr L L XT (g1 ψ gg) + 2 * ∑ i, ∑ i_1 < i, ∫ (x : Config 6), w 6 i i_1 x * ψ x ^ 2
    rw [n] at p; rw [CE, n, Ec]; /-> p : Eb * 1 + ∑ x, ∑ i < x, ∫ (a : Fin 6 → Space), w 6 x i a * ψ a ^ 2 ≤ ∫ (x : Config 6), VR x * ψ x ^ 2  ⊢ 0 ≤ (∫ (x : Config 6), VR x * ψ x ^ 2) + tr L L XT (g1 ψ gg) + tr M M (zB c) (g1 ψ chi) - (Eb - zC c) * 1 -/ linarith
  intro ψ hψ hP h0
  --> ψ : (Fin 6 → Space) → ℝ;  hψ : Test ψ;  hP : Pauli 3 ψ;  h0 : c = 0 → ell F ψ = 0
  have sc (a : ℝ) : CE c (fun x => a * ψ x) = a^2 * CE c ψ := by
    have r (i f g) : rdm₁ (fun x => a * ψ x) i f g = a^2 * rdm₁ ψ i f g := by
      simp only [rdm₁, mul_left_comm (g _) a, integral_const_mul]; rw [← integral_const_mul]; /-> ⊢ ∫ (x : Config 6), f (x i) * (a * ψ x) * (a * ∫ (a : Space), g a * ψ (Function.update x i a)) = ∫ (a_1 : Config 6), a ^ 2 * (f (a_1 i) * ψ a_1 * ∫ (y : Space), g y * ψ (Function.update a_1 i y)) -/ exact icg fun _ => by ring
    simp only [CE, tr, g1, spinRdm₁, r, ← mul_sum, ← mul_add, mul_pow, mul_left_comm _ (a^2), integral_const_mul]; ring
  by_cases z : ∫ x, ψ x ^ 2 = 0
  --> z : ∫ (x : Fin 6 → Space), ψ x ^ 2 = 0
  · have : ψ = fun x => 0 * ψ x := by
      have := (integral_eq_zero_iff_of_nonneg (fun x => sq_nonneg (ψ x)) (by fun_prop)).1 z
      --> this : (fun x => ψ x ^ 2) =ᵐ[volume] 0
      have := ((hψ.smooth.continuous.pow 2).ae_eq_iff_eq volume continuous_zero).1 this
      --> this : ψ ^ 2 = 0
      ext x; /-> x : Fin 6 → Space  ⊢ ψ x = 0 * ψ x -/ simpa using congrFun this x
    rw [this, sc]; /-> ⊢ 0 ≤ 0 ^ 2 * CE c ψ -/ simp
  --> z : ¬∫ (x : Fin 6 → Space), ψ x ^ 2 = 0
  have p : 0 < ∫ x, ψ x ^ 2 := lt_of_le_of_ne (by positivity) (Ne.symm z)
  have := K (fun x => (√(∫ x, ψ x ^ 2))⁻¹ * ψ x) (by fun_prop) (fun i j a b x => by simp only [hP i j a b x, mul_neg])
    (fun e => by simpa [h0 e] using ell_lin F hψ.rapid hψ.rapid (√(∫ x, ψ x ^ 2))⁻¹ 0) (by simp [mul_pow, integral_const_mul, sq_sqrt p.le, z])
  --> this : 0 ≤ CE c fun x => (√(∫ (x : Fin 6 → Space), ψ x ^ 2))⁻¹ * ψ x
  rw [sc] at this; /-> this : 0 ≤ (√(∫ (x : Fin 6 → Space), ψ x ^ 2))⁻¹ ^ 2 * CE c ψ -/ exact nonneg_of_mul_nonneg_right this (by positivity)
end BH
end
end

-- Module Mom
def Mom.Facts : Prop :=
  (∀ «g» : ℕ, «g» < (8 : ℕ) → (∀ «i» : ℕ, «i» < Numerics.«L» → (∀ «j» : ℕ, «j» < Numerics.«L» → ((Numerics.«Z0» (Numerics.«pm» «g» «i») (Numerics.«pm» «g» «j»)) = (Numerics.«Z0» «i» «j»))))) ∧
  (∀ «g» : ℕ, «g» < (8 : ℕ) → (∀ «i» : ℕ, «i» < Numerics.«L» → (∀ «j» : ℕ, «j» < Numerics.«L» → ((Numerics.«Z3» (Numerics.«pm» «g» «i») (Numerics.«pm» «g» «j»)) = (Numerics.«Z3» «i» «j»))))) ∧
  (∀ «g» : ℕ, «g» < (8 : ℕ) → (∀ «i» : ℕ, «i» < Numerics.«L» → (∀ «j» : ℕ, «j» < Numerics.«L» → ((Numerics.«Z4» (Numerics.«pm» «g» «i») (Numerics.«pm» «g» «j»)) = (Numerics.«Z4» «i» «j»))))) ∧
  True
section
noncomputable section
namespace BH
open QM Numerics Finset Real
theorem mo_eq {s} (hs : 0 < s) (P : Space) (k l : Fin 3) (h : l ≠ k) (n m : ℕ) : ∫ x, x k ^ m * x l ^ n * cl s P x = mo m (P k) s * ∫ x, x l ^ n * cl s P x := by
  have T := cl_trial (P := P) hs
  --> T : Trial (cl s P)
  have R (m : ℕ) : ∫ x, x k ^ (m+1) * x l ^ n * cl s P x = P k * (∫ x, x k ^ m * x l ^ n * cl s P x) + m * s / 2 * ∫ x, x k ^ (m-1) * x l ^ n * cl s P x := by
    have := by_parts (f := fun x : Space => x k ^ m * x l ^ n) (by fun_prop) T (unit k)
    --> this : ∫ (x : Space), x.ofLp k ^ m * x.ofLp l ^ n * pd (unit k) (cl s P) x = -∫ (x : Space), pd (unit k) (fun x => x.ofLp k ^ m * x.ofLp l ^ n) x * cl s P x
    rw [icg (g := fun x => 2/s * (P k * (x k ^ m * x l ^ n * cl s P x) - x k ^ (m+1) * x l ^ n * cl s P x)), icg (f := fun x => pd _ _ x * _) (g := fun x => m * (x k ^ (m-1) * x l ^ n * cl s P x))] at this
    --> this : ∫ (x : Space), 2 / s * (P.ofLp k * (x.ofLp k ^ m * x.ofLp l ^ n * cl s P x) - x.ofLp k ^ (m + 1) * x.ofLp l ^ n * cl s P x) = -∫ (x : Space), ↑m * (x.ofLp k ^ (m - 1) * x.ofLp l ^ n * cl s P x)
    · isplit at this; rw [div_mul_eq_mul_div, div_eq_iff hs.ne'] at this; /-> this : 2 * ((P.ofLp k * ∫ (a : Space), a.ofLp k ^ m * a.ofLp l ^ n * cl s P a) - ∫ (a : Space), a.ofLp k ^ (m + 1) * a.ofLp l ^ n * cl s P a) = -(↑m * ∫ (a : Space), a.ofLp k ^ (m - 1) * a.ofLp l ^ n * cl s P a) * s -/ linarith
    --> this : ∫ (x : Space), 2 / s * (P.ofLp k * (x.ofLp k ^ m * x.ofLp l ^ n * cl s P x) - x.ofLp k ^ (m + 1) * x.ofLp l ^ n * cl s P x) = …
    --> ⊢ ∀ (x : Space), pd (unit k) (fun x => x.ofLp k ^ m * x.ofLp l ^ n) x * cl s P x = ↑m * (x.ofLp k ^ (m - 1) * x.ofLp l ^ n * cl s P x)
    · intro x; simp (disch := fun_prop) only [pd_mul, pd_pow, pd_coord, h, ↓reduceIte]; /-> x : Space  ⊢ (↑m * x.ofLp k ^ (m - 1) * 1 * x.ofLp l ^ n + x.ofLp k ^ m * (↑n * x.ofLp l ^ (n - 1) * 0)) * cl s P x = … -/ ring
    --> ⊢ ∀ (x : Space), x.ofLp k ^ m * x.ofLp l ^ n * pd (unit k) (cl s P) x = 2 / s * (P.ofLp k * (x.ofLp k ^ m * x.ofLp l ^ n * cl s P x) - …)
    · intro x; unfold cl; rw [pd_const_mul, pd_exp (nsq_diff.const_mul _ _), pd_const_mul, pd_norm_sq]; /-> x : Space  ⊢ x.ofLp k ^ m * x.ofLp l ^ n * ((√(π * s) ^ 3)⁻¹ * (rexp (-(1 / s) * ‖x - P‖ ^ 2) * (-(1 / s) * (2 * (x.ofLp k - P.ofLp k))))) = 2 / s * (P.ofLp k * (x.ofLp k ^ m * x.ofLp l ^ n * ((√(π * s) ^ 3)⁻¹ * rexp (-(1 / s) * ‖x - P‖ ^ 2))) - x.ofLp k ^ (m + 1) * x.ofLp l ^ n * ((√(π * s) ^ 3)⁻¹ * rexp (-(1 / s) * ‖x - P‖ ^ 2))) -/ ring
  induction m using Nat.twoStepInduction with
  --> ⊢ ∫ (x : Space), x.ofLp k ^ 0 * x.ofLp l ^ n * cl s P x = mo 0 (P.ofLp k) s * …
  | zero => rw [mo]; /-> ⊢ … = (if 0 = 0 then 1 else if 0 = 1 then P.ofLp k else P.ofLp k * mo (0 - 1) (P.ofLp k) s + ↑(0 - 1) * s / 2 * mo (0 - 2) (P.ofLp k) s) * … -/ simp
  --> ⊢ ∫ (x : Space), x.ofLp k ^ 1 * x.ofLp l ^ n * cl s P x = mo 1 (P.ofLp k) s * …
  | one => rw [R, mo]; /-> ⊢ (P.ofLp k * ∫ (x : Space), x.ofLp k ^ 0 * x.ofLp l ^ n * cl s P x) + ↑0 * s / 2 * ∫ (x : Space), x.ofLp k ^ (0 - 1) * x.ofLp l ^ n * cl s P x = (if 1 = 0 then 1 else if 1 = 1 then P.ofLp k else P.ofLp k * mo (1 - 1) (P.ofLp k) s + ↑(1 - 1) * s / 2 * mo (1 - 2) (P.ofLp k) s) * … -/ simp
  --> a : ∫ (x : Space), x.ofLp k ^ m * x.ofLp l ^ n * cl s P x = mo m (P.ofLp k) s * ∫ (x : Space), x.ofLp l ^ n * cl s P x
  --> b : ∫ (x : Space), x.ofLp k ^ (m + 1) * x.ofLp l ^ n * cl s P x = mo (m + 1) (P.ofLp k) s * ∫ (x : Space), x.ofLp l ^ n * cl s P x
  --> ⊢ ∫ (x : Space), x.ofLp k ^ (m + 2) * x.ofLp l ^ n * cl s P x = mo (m + 2) (P.ofLp k) s * …
  | more m a b => rw [R, b, Nat.add_sub_cancel, a, mo.eq_1 (m+2)]; simp; /-> ⊢ P.ofLp k * (mo (m + 1) (P.ofLp k) s * …) + (↑m + 1) * s / 2 * (mo m (P.ofLp k) s * ∫ (x : Space), x.ofLp l ^ n * cl s P x) = (P.ofLp k * mo (m + 1) (P.ofLp k) s + (↑m + 1) * s / 2 * mo m (P.ofLp k) s) * ∫ (x : Space), x.ofLp l ^ n * cl s P x -/ ring
theorem mom_eq (i j m n) : ∫ x, x 0 ^ m * x 1 ^ n * (gg i x * gg j x) = mom i j m n := by
  have := mo_eq (ps_pos i j) (pct i j) 1 0 (by simp) 0 n
  --> this : ∫ (x : Space), x.ofLp 1 ^ n * x.ofLp 0 ^ 0 * cl (ps i j) (pct i j) x = mo n ((pct i j).ofLp 1) (ps i j) * ∫ (x : Space), x.ofLp 0 ^ 0 * cl (ps i j) (pct i j) x
  simp only [pow_zero, mul_one, one_mul, cl_one (ps_pos _ _)] at this
  --> this : ∫ (x : Space), x.ofLp 1 ^ n * cl (ps i j) (pct i j) x = mo n ((pct i j).ofLp 1) (ps i j)
  rw [gg_pot, mo_eq (ps_pos _ _) _ _ _ (by simp), this]; /-> ⊢ Sm i j * (mo m ((pct i j).ofLp 0) (ps i j) * mo n ((pct i j).ofLp 1) (ps i j)) = mom i j m n -/ rfl
def sf (x : Space) : ℝ := (x 0 ^ 2 + x 1 ^ 2) / 4
theorem sf_nn (x) : 0 ≤ sf x := by unfold sf; /-> ⊢ 0 ≤ (x.ofLp 0 ^ 2 + x.ofLp 1 ^ 2) / 4 -/ positivity
@[fun_prop] theorem sf_t : Tempered sf := by unfold sf; /-> ⊢ Tempered fun x => (x.ofLp 0 ^ 2 + x.ofLp 1 ^ 2) / 4 -/ fun_prop
@[fun_prop] theorem sf_c {n} : ContDiff ℝ n sf := by unfold sf; /-> ⊢ ContDiff ℝ n fun x => (x.ofLp 0 ^ 2 + x.ofLp 1 ^ 2) / 4 -/ fun_prop
@[fun_prop] theorem sf_d : Differentiable ℝ sf := by unfold sf; /-> ⊢ Differentiable ℝ fun x => (x.ofLp 0 ^ 2 + x.ofLp 1 ^ 2) / 4 -/ fun_prop
@[fun_prop] theorem sf_cont : Continuous sf := sf_d.continuous
theorem sf_g (x) : ∑ k, pd (unit k) sf x ^ 2 = sf x := by
  unfold sf; simp (disch := fun_prop) only [pd_div_const, pd_add, pd_pow, pd_coord]; simp [Fin.sum_univ_three]; /-> ⊢ (2 * x.ofLp 0 / 4) ^ 2 + (2 * x.ofLp 1 / 4) ^ 2 = (x.ofLp 0 ^ 2 + x.ofLp 1 ^ 2) / 4 -/ ring
theorem Sk_eq (k i j) : ∫ x, sf x ^ k * (gg i x * gg j x) = Sk k i j := by
  simp only [Sk, ← mom_eq, ← integral_const_mul]; rw [← integral_finsetSum _ fun _ _ => by fun_prop]
  --> ⊢ … = ∫ (a : Space), ∑ i_1 ∈ range (k + 1), ↑(k.choose i_1) / 4 ^ k * (a.ofLp 0 ^ (2 * i_1) * a.ofLp 1 ^ (2 * (k - i_1)) * (gg i a * gg j a))
  refine icg fun x => ?_; simp only [sf, div_pow, add_pow, sum_div, sum_mul, pow_mul]; push_cast; /-> x : Space  ⊢ ∑ i_1 ∈ range (k + 1), (x.ofLp 0 ^ 2) ^ i_1 * (x.ofLp 1 ^ 2) ^ (k - i_1) * ↑(k.choose i_1) / 4 ^ k * (gg i x * gg j x) = ∑ x_1 ∈ range (k + 1), ↑(k.choose x_1) / 4 ^ k * ((x.ofLp 0 ^ 2) ^ x_1 * (x.ofLp 1 ^ 2) ^ (k - x_1) * (gg i x * gg j x)) -/ sring
def Lm (g : Space → ℝ) (x : Space) : ℝ := (x 0 * pd (unit 1) g x - x 1 * pd (unit 0) g x) / 2
variable {f g : Space → ℝ}
@[fun_prop] theorem Lm_r (hg : Trial g) : Rapid (Lm g) := by unfold Lm; fun_prop
theorem Lm_gg (i x) : Lm (gg i) x = ex i * (cc i 1 * x 0 - cc i 0 * x 1) * gg i x := by simp [Lm, pd_gg, ctr]; /-> ⊢ (-(x.ofLp 0 * (2 * ex i * (x.ofLp 1 - cc i 1) * gg i x)) + x.ofLp 1 * (2 * ex i * (x.ofLp 0 - cc i 0) * gg i x)) / 2 = … -/ ring
theorem Lm_lc (x) : Lm (lc L gg x) = lc L (fun i => Lm (gg i)) x := by
  ext r; simp only [Lm, pd_lc, lc, mul_sum, ← sum_sub_distrib, sum_div]; /-> r : Space  ⊢ ∑ i ∈ range L, (r.ofLp 0 * (x i * pd (unit 1) (gg i) r) - r.ofLp 1 * (x i * pd (unit 0) (gg i) r)) / 2 = ∑ j ∈ range L, x j * ((r.ofLp 0 * pd (unit 1) (gg j) r - r.ofLp 1 * pd (unit 0) (gg j) r) / 2) -/ sring
theorem Lt_eq (i j) : ∫ x, Lm (gg i) x * gg j x = Numerics.Lt i j := by
  trans ∫ x : Space, ex i * (cc i 1 * (x 0^1 * x 1^0 * (gg i x * gg j x)) - cc i 0 * (x 0^0 * x 1^1 * (gg i x * gg j x)))
  --> ⊢ ∫ (x : Space), Lm (gg i) x * gg j x = ∫ (x : Space), ex i * (cc i 1 * (x.ofLp 0 ^ 1 * x.ofLp 1 ^ 0 * (gg i x * gg j x)) - cc i 0 * (x.ofLp 0 ^ 0 * x.ofLp 1 ^ 1 * (gg i x * gg j x)))
  · exact icg fun x => by rw [Lm_gg]; /-> x : Space  ⊢ ex i * (cc i 1 * x.ofLp 0 - cc i 0 * x.ofLp 1) * gg i x * gg j x = … -/ ring
  --> ⊢ ∫ (x : Space), ex i * (cc i 1 * (x.ofLp 0 ^ 1 * x.ofLp 1 ^ 0 * (gg i x * gg j x)) - cc i 0 * (x.ofLp 0 ^ 0 * x.ofLp 1 ^ 1 * (gg i x * gg j x))) = Lt i j
  isplit; simp only [mom_eq]; /-> ⊢ ex i * (cc i 1 * mom i j 1 0 - cc i 0 * mom i j 0 1) = Lt i j -/ rfl
theorem NL_eq (i j) : ∫ x, Lm (gg i) x * Lm (gg j) x = NL i j := by
  trans ∫ x : Space, ex i * ex j * (cc i 1 * cc j 1 * (x 0^2 * x 1^0 * (gg i x * gg j x)) + cc i 0 * cc j 0 * (x 0^0 * x 1^2 * (gg i x * gg j x)) - (cc i 1 * cc j 0 + cc i 0 * cc j 1) * (x 0^1 * x 1^1 * (gg i x * gg j x)))
  --> ⊢ … = ∫ (x : Space), ex i * ex j * (cc i 1 * cc j 1 * (x.ofLp 0 ^ 2 * x.ofLp 1 ^ 0 * (gg i x * gg j x)) + cc i 0 * cc j 0 * (x.ofLp 0 ^ 0 * x.ofLp 1 ^ 2 * (gg i x * gg j x)) - (cc i 1 * cc j 0 + cc i 0 * cc j 1) * (x.ofLp 0 ^ 1 * x.ofLp 1 ^ 1 * (gg i x * gg j x)))
  · exact icg fun x => by simp only [Lm_gg]; /-> x : Space  ⊢ ex i * (cc i 1 * x.ofLp 0 - cc i 0 * x.ofLp 1) * gg i x * (ex j * (cc j 1 * x.ofLp 0 - cc j 0 * x.ofLp 1) * gg j x) = … -/ ring
  --> ⊢ ∫ (x : Space), ex i * ex j * (cc i 1 * cc j 1 * (x.ofLp 0 ^ 2 * x.ofLp 1 ^ 0 * (gg i x * gg j x)) + cc i 0 * cc j 0 * (x.ofLp 0 ^ 0 * x.ofLp 1 ^ 2 * (gg i x * gg j x)) - (cc i 1 * cc j 0 + cc i 0 * cc j 1) * (x.ofLp 0 ^ 1 * x.ofLp 1 ^ 1 * (gg i x * gg j x))) = NL i j
  isplit; simp only [mom_eq]; /-> ⊢ ex i * ex j * (cc i 1 * cc j 1 * mom i j 2 0 + cc i 0 * cc j 0 * mom i j 0 2 - (cc i 1 * cc j 0 + cc i 0 * cc j 1) * mom i j 1 1) = NL i j -/ rfl
theorem Lt_lc (x y) : ∫ r, Lm (lc L gg x) r * lc L gg y r = bil L L Numerics.Lt x y := by rw [Lm_lc, int_lc2 (fun _ _ => by fun_prop)]; /-> ⊢ bil L L (fun i j => ∫ (r : Space), Lm (gg i) r * gg j r) x y = bil L L Lt x y -/ simp only [Lt_eq]
theorem NL_lc (x) : ∫ r, Lm (lc L gg x) r ^ 2 = bil L L NL x x := by simp only [sq]; rw [Lm_lc, int_lc2 (fun _ _ => by fun_prop)]; /-> ⊢ bil L L (fun i j => ∫ (r : Space), Lm (gg i) r * Lm (gg j) r) x x = bil L L NL x x -/ simp only [NL_eq]
theorem Sk_lc (k x y) : ∫ r, sf r ^ k * (lc L gg x r * lc L gg y r) = bil L L (Sk k) x y := by rw [int_lc3 (fun _ _ => by fun_prop)]; /-> ⊢ bil L L (fun i j => ∫ (r : Space), sf r ^ k * (gg i r * gg j r)) x y = bil L L (Sk k) x y -/ simp only [Sk_eq]
theorem Lm_anti (hf : Trial f) (hg : Trial g) : ∫ x, f x * Lm g x = -∫ x, Lm f x * g x := by
  have (k l : Fin 3) (h : k ≠ l) : ∫ x, x k * f x * pd (unit l) g x = -∫ x, x k * pd (unit l) f x * g x := by
    rw [by_parts (f := fun x : Space => x k * f x) (by fun_prop) hg]; congr 1; apply integral_congr_ae
    --> ⊢ (fun a => pd (unit l) (fun x => x.ofLp k * f x) a * g a) =ᵐ[volume] fun a => a.ofLp k * pd (unit l) f a * g a
    filter_upwards [hf.ae_differentiableAt] with x d
    --> x : Space;  d : DifferentiableAt ℝ f x
    --> ⊢ pd (unit l) (fun x => x.ofLp k * f x) x * g x = x.ofLp k * pd (unit l) f x * g x
    rw [pd_mul (by fun_prop) d, pd_coord, if_neg h]; /-> ⊢ (0 * f x + x.ofLp k * pd (unit l) f x) * g x = x.ofLp k * pd (unit l) f x * g x -/ ring
  rw [icg (g := fun x => (x 0 * f x * pd (unit 1) g x - x 1 * f x * pd (unit 0) g x)/2) fun x => by unfold Lm; /-> x : Space  ⊢ f x * ((x.ofLp 0 * pd (unit 1) g x - x.ofLp 1 * pd (unit 0) g x) / 2) = (x.ofLp 0 * f x * pd (unit 1) g x - x.ofLp 1 * f x * pd (unit 0) g x) / 2 -/ ring]
  --> ⊢ ∫ (x : Space), (x.ofLp 0 * f x * pd (unit 1) g x - x.ofLp 1 * f x * pd (unit 0) g x) / 2 = -∫ (x : Space), Lm f x * g x
  simp only [Lm, div_mul_eq_mul_div, sub_mul]; isplit; rw [this 0 1 (by simp), this 1 0 (by simp)]; /-> ⊢ ((-∫ (x : Space), x.ofLp 0 * pd (unit 1) f x * g x) - -∫ (x : Space), x.ofLp 1 * pd (unit 0) f x * g x) / 2 = -(((∫ (a : Space), a.ofLp 0 * pd (unit 1) f a * g a) - ∫ (a : Space), a.ofLp 1 * pd (unit 0) f a * g a) / 2) -/ ring
theorem sg2 (H : Gs.Facts) {g} (hg : g < 8) : (sgn g 0 = 1 ∨ sgn g 0 = -1) ∧ (sgn g 1 = 1 ∨ sgn g 1 = -1) :=
  ⟨mul_self_eq_one_iff.1 (H.2.1 g hg 0 (by simp)), mul_self_eq_one_iff.1 (H.2.1 g hg 1 (by simp))⟩
theorem equiW (H : Gs.Facts) {A : Mt} (w : ℝ → ℝ) (h : ∀ i j, ∫ x, w (sf x) * (gg i x * gg j x) = A i j) : Equi A := fun g hg i hi j hj => by
  --> ⊢ A (pm g i) (pm g j) = A i j
  rw [← h, ← h, ← int_rf H hg]; refine icg fun x => ?_
  --> x : Space
  --> ⊢ w (sf (rf g x)) * (gg (pm g i) (rf g x) * gg (pm g j) (rf g x)) = w (sf x) * (gg i x * gg j x)
  simp only [gg_rf H hg, ltNT H hi, ltNT H hj]
  --> ⊢ w (sf (rf g x)) * (gg i x * gg j x) = w (sf x) * (gg i x * gg j x)
  obtain ⟨a|a, b|b⟩ := sg2 H hg <;> simp [sf, rf, a, b]
theorem NY_eq (H : Gs.Facts) (B : Base.Facts) (f) : ∫ r, Lm (ph f) r ^ 2 = bil L L NY (ov f) (ov f) := by
  rw [ph, NL_lc]; refine (bil_cj H B.2.2.2.1 (fun g hg i hi j hj => ?_) B.2.2.2.1).symm
  --> g : ℕ;  hg : g < 8;  i : ℕ;  hi : i < L;  j : ℕ;  hj : j < L  ⊢ NL (pm g i) (pm g j) = NL i j
  rw [← NL_eq, ← NL_eq, ← int_rf H hg]; refine icg fun x => ?_
  --> x : Space  ⊢ Lm (gg (pm g i)) (rf g x) * Lm (gg (pm g j)) (rf g x) = Lm (gg i) x * Lm (gg j) x
  simp only [Lm_gg, gg_rf H hg, ex_pm H hg, cc_pm H hg, ltNT H hi, ltNT H hj, Nat.reduceLT]
  --> ⊢ ex i * (sgn g 1 * cc i 1 * (rf g x).ofLp 0 - sgn g 0 * cc i 0 * (rf g x).ofLp 1) * gg i x * (ex j * (sgn g 1 * cc j 1 * (rf g x).ofLp 0 - sgn g 0 * cc j 0 * (rf g x).ofLp 1) * gg j x) = ex i * (cc i 1 * x.ofLp 0 - cc i 0 * x.ofLp 1) * gg i x * (ex j * (cc j 1 * x.ofLp 0 - cc j 0 * x.ofLp 1) * gg j x)
  obtain ⟨a|a, b|b⟩ := sg2 H hg <;> simp only [rf, Fin.val_zero, Fin.val_one, a, b] <;> ring
def p1 (s : ℝ) := 1 + 0.078*s + 0.0149*s^2 + 0.00074*s^4
def p2 (s : ℝ) := 10/3 + 1/576*s^4
def om1 (x : Space) := (p1 (sf x))⁻¹
def om2 (x : Space) := (p2 (sf x))⁻¹
theorem p1_ge (x) : 1 ≤ p1 (sf x) := by have := sf_nn x; unfold p1; /-> this : 0 ≤ sf x  ⊢ 1 ≤ 1 + 78e-3 * sf x + 149e-4 * sf x ^ 2 + 74e-5 * sf x ^ 4 -/ nlinarith [pow_nonneg this 4]
theorem p2_ge (x) : 1 ≤ p2 (sf x) := by have := sf_nn x; unfold p2; nlinarith [pow_nonneg this 4]
@[fun_prop] theorem om1_t : Tempered om1 := .inv (by unfold p1; fun_prop) one_pos p1_ge
@[fun_prop] theorem om2_t : Tempered om2 := .inv (by unfold p2; fun_prop) one_pos p2_ge
theorem omg {w o : Space → ℝ} (hw : Tempered w) (ho : Tempered o) (h : ∀ x, 1 ≤ w x) (e : ∀ x, o x = (w x)⁻¹) (hf : Trial f) {A Z Q : Mt}
    (hA : ∀ i j, ∫ x, w x * (gg i x * gg j x) = A i j) (hQ : bil L L Q (ov f) (ov f) = bil L L A (mv L Z (ov f)) (mv L Z (ov f))) :
    bil L L (fun i j => 2 * Z i j - Q i j) (ov f) (ov f) ≤ ∫ x, o x * f x ^ 2 := by
  rw [bil_sub, bil_mul, hQ, bil_dt, dt_comm]; generalize mv L Z (ov f) = z
  --> z : ℕ → ℝ  ⊢ 2 * dt L z (ov f) - bil L L A z z ≤ ∫ (x : Space), o x * f x ^ 2
  have : ∫ x, (2 * (lc L gg z x * f x) - w x * (lc L gg z x * lc L gg z x)) ≤ ∫ x, o x * f x ^ 2 := integral_mono (by fun_prop) (by fun_prop) fun x => by
    --> x : Space  ⊢ 2 * (lc L gg z x * f x) - w x * (lc L gg z x * lc L gg z x) ≤ o x * f x ^ 2
    simp only [e]; rw [le_inv_mul_iff₀ (by linarith [h x])]; /-> ⊢ w x * (2 * (lc L gg z x * f x) - w x * (lc L gg z x * lc L gg z x)) ≤ f x ^ 2 -/ nlinarith [sq_nonneg (f x - w x * lc L gg z x)]
  isplit at this; rw [lc_ov hf.rapid, int_lc3 (fun _ _ => by fun_prop)] at this; /-> this : 2 * dt L z (ov f) - bil L L (fun i j => ∫ (r : Space), w r * (gg i r * gg j r)) z z ≤ ∫ (x : Space), o x * f x ^ 2 -/ simpa only [hA] using this
section
variable (H : Gs.Facts) (W : Mom.Facts) (hf : Trial f)
include H W hf
theorem O0_le : bil L L O0 (ov f) (ov f) ≤ ∫ x, f x ^ 2 :=
  (omg (w := fun _ => 1) (o := fun _ => 1) (Q := Q0) (by fun_prop) (by fun_prop) (by simp) (by simp) hf (by simp [Sm_eq]) (bil_cj H W.1 (equiS H) W.1)).trans (by simp)
theorem O1_le : bil L L O1 (ov f) (ov f) ≤ ∫ x, om1 x * f x ^ 2 := by
  have h (i j) : ∫ x, p1 (sf x) * (gg i x * gg j x) = Sm i j + 0.078 * S1 i j + 0.0149 * S2 i j + 0.00074 * Sk 4 i j := by
    simp only [p1, add_mul, mul_assoc, S1, S2, ← Sk_eq, ← Sm_eq, pow_one, one_mul]; /-> ⊢ ∫ (x : Space), gg i x * gg j x + 78e-3 * (sf x * (gg i x * gg j x)) + 149e-4 * (sf x ^ 2 * (gg i x * gg j x)) + 74e-5 * (sf x ^ 4 * (gg i x * gg j x)) = (((∫ (x : Space), gg i x * gg j x) + 78e-3 * ∫ (x : Space), sf x * (gg i x * gg j x)) + 149e-4 * ∫ (x : Space), sf x ^ 2 * (gg i x * gg j x)) + 74e-5 * ∫ (x : Space), sf x ^ 4 * (gg i x * gg j x) -/ isplit
  have e := equiW H _ h
  --> e : Equi fun i j => Sm i j + 78e-3 * S1 i j + 149e-4 * S2 i j + 74e-5 * Sk 4 i j
  exact omg (Q := Q1) (by unfold p1; fun_prop) om1_t p1_ge (fun _ => rfl) hf h ((bil_cj H W.2.1 (equi_memo H e) W.2.1).trans (bil_cg (memo_eq H e)))
theorem O2_le : bil L L O2 (ov f) (ov f) ≤ ∫ x, om2 x * f x ^ 2 := by
  have h (i j) : ∫ x, p2 (sf x) * (gg i x * gg j x) = 10/3 * Sm i j + 1/576 * Sk 4 i j := by
    simp only [p2, add_mul, mul_assoc, ← Sk_eq, ← Sm_eq]; /-> ⊢ ∫ (x : Space), 10 / 3 * (gg i x * gg j x) + 1 / 576 * (sf x ^ 4 * (gg i x * gg j x)) = (10 / 3 * ∫ (x : Space), gg i x * gg j x) + 1 / 576 * ∫ (x : Space), sf x ^ 4 * (gg i x * gg j x) -/ isplit
  have e := equiW H _ h
  --> e : Equi fun i j => 10 / 3 * Sm i j + 1 / 576 * Sk 4 i j
  exact omg (Q := Q2) (by unfold p2; fun_prop) om2_t p2_ge (fun _ => rfl) hf h ((bil_cj H W.2.2.1 (equi_memo H e) W.2.2.1).trans (bil_cg (memo_eq H e)))
end
end BH
end
end

-- Module One
def One.Facts : Prop :=
  (((0 : ℝ) < Numerics.«ca») ∧ (((0 : ℝ) < Numerics.«cb») ∧ (((0 : ℝ) < Numerics.«cg») ∧ (((0 : ℝ) ≤ Numerics.«W0») ∧ (((0 : ℝ) < Numerics.«sa») ∧ ((Numerics.«sa» < (1 : ℝ)) ∧ (((0 : ℝ) < Numerics.«sb») ∧ ((Numerics.«sb» < (1 : ℝ)) ∧ (((0 : ℝ) < Numerics.«Ka») ∧ (((0 : ℝ) < … (the rest restates the numerics in Lean)
section
noncomputable section
namespace BH
open QM Numerics Finset Real
variable {f g w : Space → ℝ}
structure All : Prop where
  H : Gs.Facts
  C : Cell.Facts
  B : Base.Facts
  T : Two.Facts
  W : Mom.Facts
  O : One.Facts
def pv (f : Space → ℝ) (p : ℕ) := ∫ x, chi p x * f x
theorem pv_eq (hf : Rapid f) : mv L Ct (ov f) = pv f := funext fun _ => (lc_ov hf).symm
theorem bes (T : Two.Facts) (hf : Rapid f) (hw : Rapid w) {c : ℝ} (hc : 0 < c) (d : ℝ) :
    0 ≤ 2 * d * ((∫ x, w x * f x) - dt M (pv w) (pv f)) + c * ((∫ x, f x ^ 2) - dt M (pv f) (pv f)) + d^2 * ((∫ x, w x ^ 2) - dt M (pv w) (pv w)) / c := by
  have := bessel_of_gram_le (μ := volume) (u := chi) (f := fun x => c * f x + d * w x) (range M) (fun _ _ => Decays₂.memLp (by fun_prop)) (fun x => by
    --> x : ℕ → ℝ
    --> ⊢ ∑ i ∈ range M, ∑ j ∈ range M, (x i * ∫ (x : Space), chi i x * chi j x) * x j ≤ ∑ i ∈ range M, x i ^ 2
    have := psd_bil T.2.2.2.2.2.2.2.2.2.2.1 x
    --> this : 0 ≤ bil M M (fun p q => ↑(if p = q then 1 else 0) - SP p q) x x
    simp only [Nat.cast_ite, Nat.cast_one, Nat.cast_zero, bil_sub, bil_diag, mul_one, sub_nonneg] at this
    --> this : bil M M SP x x ≤ ∑ x_1 ∈ range M, x x_1 * x x_1
    simp only [SP_eq, sq]; exact this) (Decays₂.memLp (by fun_prop))
  --> this : ∑ i ∈ range M, (∫ (x : Space), chi i x * (c * f x + d * w x)) ^ 2 ≤ ∫ (x : Space), (c * f x + d * w x) ^ 2
  have e (a b : ℝ) : (c*a+d*b)^2 = c^2*a^2 + 2*c*d*(b*a) + d^2*b^2 := by ring
  simp only [mul_add, mul_left_comm (chi _ _), e] at this; isplit at this
  --> this : ∑ x ∈ range M, ((c * ∫ (a : Space), chi x a * f a) + d * ∫ (a : Space), chi x a * w a) ^ 2 ≤ ((c ^ 2 * ∫ (a : Space), f a ^ 2) + 2 * c * d * ∫ (a : Space), w a * f a) + d ^ 2 * ∫ (a : Space), w a ^ 2
  simp only [e, sum_add_distrib, ← mul_sum] at this
  --> this : (c ^ 2 * ∑ i ∈ range M, (∫ (a : Space), chi i a * f a) ^ 2 + 2 * c * d * ∑ i ∈ range M, (∫ (a : Space), chi i a * w a) * ∫ (a : Space), chi i a * f a) + d ^ 2 * ∑ i ∈ range M, (∫ (a : Space), chi i a * w a) ^ 2 ≤ …
  refine (div_nonneg (sub_nonneg.2 this) hc.le).trans_eq ?_
  --> ⊢ ((((c ^ 2 * ∫ (a : Space), f a ^ 2) + 2 * c * d * ∫ (a : Space), w a * f a) + d ^ 2 * ∫ (a : Space), w a ^ 2) - ((c ^ 2 * ∑ i ∈ range M, (∫ (a : Space), chi i a * f a) ^ 2 + 2 * c * d * ∑ i ∈ range M, (∫ (a : Space), chi i a * w a) * ∫ (a : Space), chi i a * f a) + d ^ 2 * ∑ i ∈ range M, (∫ (a : Space), chi i a * w a) ^ 2)) / c = …
  have k (a b p q r s : ℝ) : (c^2*a+2*c*d*b+d^2*p - (c^2*q+2*c*d*r+d^2*s))/c = 2*d*(b-r)+c*(a-q)+d^2*(p-s)/c := by field_simp; /-> ⊢ c * (c * a + 2 * d * b) + d ^ 2 * p - (c * (c * q + 2 * d * r) + d ^ 2 * s) = c * (2 * d * (b - r) + c * (a - q)) + d ^ 2 * (p - s) -/ ring
  rw [k]; /-> ⊢ 2 * d * ((∫ (a : Space), w a * f a) - …) + c * ((∫ (a : Space), f a ^ 2) - ∑ i ∈ range M, (∫ (a : Space), chi i a * f a) ^ 2) + d ^ 2 * ((∫ (a : Space), w a ^ 2) - …) / c = … -/ simp only [dt, pv, sq]
theorem young (hf : Trial f) (hg : Trial g) (t : ℝ) {e : ℝ} (he : 0 < e) :
    0 ≤ 2 * t * ((∫ x, f x * Lm g x) - ∫ x, Lm (ph g) x * f x) + e * kin (rem g) (rem g) + t^2/e * ∫ x, sf x * f x ^ 2 := by
  have hr : Trial (rem g) := by unfold rem; /-> ⊢ Trial fun x => g x + -1 * ph g x -/ fun_prop
  have : 0 ≤ ∫ x, (2 * t * (f x * Lm g x - Lm (ph g) x * f x) + e * gradSq (rem g) x + t^2/e * (sf x * f x ^ 2)) := by
    apply integral_nonneg_of_ae; filter_upwards [hg.ae_differentiableAt] with x d
    --> x : Space;  d : DifferentiableAt ℝ g x
    --> ⊢ 0 x ≤ 2 * t * (f x * Lm g x - Lm (ph g) x * f x) + e * gradSq (rem g) x + t ^ 2 / e * (sf x * f x ^ 2)
    have r (v) : pd v g x = pd v (rem g) x + pd v (ph g) x := by unfold rem ph; rw [pd_add d (by fun_prop), pd_const_mul]; /-> ⊢ pd v g x = pd v g x + -1 * pd v (lc L gg (mv L Z1 (ov g))) x + pd v (lc L gg (mv L Z1 (ov g))) x -/ ring
    have : 0 ≤ ((e * pd (unit 0) (rem g) x - t * x 1 * f x / 2)^2 + (e * pd (unit 1) (rem g) x + t * x 0 * f x / 2)^2 + (e * pd (unit 2) (rem g) x)^2) / e := by positivity
    refine this.trans_eq ?_; simp only [Lm, r, gradSq, Fin.sum_univ_three, sf]; field_simp; ring
  isplit at this; /-> this : 0 ≤ (2 * t * ((∫ (a : Space), f a * Lm g a) - ∫ (a : Space), Lm (ph g) a * f a) + e * ∫ (a : Space), gradSq (rem g) a) + t ^ 2 / e * ∫ (a : Space), sf a * f a ^ 2 -/ rwa [kin_self hr] at this
def BB (c : ℕ) (f : Space → ℝ) := bil L L (BL c) (ov f) (ov f)
theorem BB_eq (c) (hf : Rapid f) : BB c f = bil L L XT (ov f) (ov f) + bil M M (zB c) (pv f) (pv f) := by
  rw [← pv_eq hf, ← bil_sw, ← bil_add]; /-> ⊢ BB c f = bil L L (fun i j => XT i j + sw M M Ct (zB c) Ct i j) (ov f) (ov f) -/ rfl
theorem bil_half {a} (A Y : Mt) (y) (p) : bil L L A (mv a Y y) (fun j => Cp j p) = mv a (fun p i => sw L L Y A Cp i p) y p := by
  rw [bil_dt, dt_comm, ← bil_dt, ← bil_tr, bil_dt, dt_comm]; /-> ⊢ dt a (mv L (fun i j => Y j i) (mv L A fun j => Cp j p)) y = mv a (fun p i => sw L L Y A Cp i p) y p -/ rfl
theorem JJ (A : All) (hf : Trial f) (hg : Trial g) : 0 ≤ 2 * (∫ x, f x * Lm g x) + (h1 g + (W0 + cg) * (∫ x, g x ^ 2) - BB 0 g) +
    ((∫ x, sf x * f x ^ 2) / eps + (ca + cb) * (∫ x, f x ^ 2) + bil M M K2 (pv f) (pv f)) := by
  obtain ⟨a0, b0, g0, w0, -⟩ := A.O.1
  --> a0 : 0 < ca;  b0 : 0 < cb;  g0 : 0 < cg;  w0 : 0 ≤ W0
  have he := A.B.1.2.1
  --> he : 0 < eps
  obtain ⟨F, hF⟩ : ∃ F, F = lc L gg (mv M CA (pv f)) := ⟨_, rfl⟩
  have tF : Trial F := hF ▸ lc_trial
  have Y := young (f := fun x => f x - F x) (by fun_prop) hg 1 he
  --> Y : 0 ≤ 2 * 1 * ((∫ (x : Space), (f x - F x) * Lm g x) - ∫ (x : Space), Lm (ph g) x * (f x - F x)) + eps * kin (rem g) (rem g) + 1 ^ 2 / eps * ∫ (x : Space), sf x * (f x - F x) ^ 2
  have e (x) : sf x * (f x - F x)^2 = sf x * f x ^ 2 - 2 * (sf x * F x * f x) + sf x ^ 1 * (F x * F x) := by ring
  simp only [e, sub_mul, mul_sub (Lm _ _)] at Y; isplit at Y
  --> Y : 0 ≤ 2 * 1 * (((∫ (a : Space), f a * Lm g a) - ∫ (a : Space), F a * Lm g a) - ((∫ (a : Space), Lm (ph g) a * f a) - ∫ (a : Space), Lm (ph g) a * F a)) + eps * kin (rem g) (rem g) + 1 ^ 2 / eps * (((∫ (a : Space), sf a * f a ^ 2) - 2 * ∫ (a : Space), sf a * F a * f a) + ∫ (a : Space), sf a ^ 1 * (F a * F a))
  rw [Lm_anti tF hg] at Y
  --> Y : 0 ≤ 2 * 1 * (((∫ (a : Space), f a * Lm g a) - -∫ (x : Space), Lm F x * g x) - …) + eps * kin (rem g) (rem g) + …
  have B1 := bes A.T hf.rapid (w := Lm (ph g)) (by fun_prop) a0 1
  --> B1 : 0 ≤ 2 * 1 * ((∫ (x : Space), Lm (ph g) x * f x) - dt M (pv (Lm (ph g))) (pv f)) + ca * ((∫ (x : Space), f x ^ 2) - dt M (pv f) (pv f)) + 1 ^ 2 * ((∫ (x : Space), Lm (ph g) x ^ 2) - dt M (pv (Lm (ph g))) (pv (Lm (ph g)))) / ca
  have B2 := bes A.T hf.rapid (w := fun x => sf x * F x) (by fun_prop) b0 (1/eps)
  --> B2 : 0 ≤ 2 * (1 / eps) * ((∫ (x : Space), sf x * F x * f x) - dt M (pv fun x => sf x * F x) (pv f)) + cb * ((∫ (x : Space), f x ^ 2) - dt M (pv f) (pv f)) + (1 / eps) ^ 2 * ((∫ (x : Space), (sf x * F x) ^ 2) - dt M (pv fun x => sf x * F x) (pv fun x => sf x * F x)) / cb
  have B3 := bes A.T hg.rapid (w := Lm F) (by fun_prop) g0 (-1)
  --> B3 : 0 ≤ 2 * -1 * ((∫ (x : Space), Lm F x * g x) - dt M (pv (Lm F)) (pv g)) + cg * ((∫ (x : Space), g x ^ 2) - dt M (pv g) (pv g)) + (-1) ^ 2 * ((∫ (x : Space), Lm F x ^ 2) - dt M (pv (Lm F)) (pv (Lm F))) / cg
  have v1 : pv (Lm (ph g)) = mv L (fun p i => Jt i p) (ov g) := funext fun p => by
    --> p : ℕ  ⊢ pv (Lm (ph g)) p = mv L (fun p i => Jt i p) (ov g) p
    simp only [pv, mul_comm (chi _ _)]; /-> ⊢ ∫ (x : Space), Lm (ph g) x * chi p x = mv L (fun p i => Jt i p) (ov g) p -/ exact (Lt_lc _ _).trans (bil_half ..)
  have v3 : pv (Lm F) = mv M (fun p i => Lq i p) (pv f) := funext fun p => by
    --> p : ℕ  ⊢ pv (Lm F) p = mv M (fun p i => Lq i p) (pv f) p
    rw [pv]; simp only [mul_comm (chi _ _), hF]; /-> ⊢ ∫ (x : Space), Lm (lc L gg (mv M CA (pv f))) x * chi p x = mv M (fun p i => Lq i p) (pv f) p -/ exact (Lt_lc _ _).trans (bil_half ..)
  have v2 : pv (fun x => sf x * F x) = mv M (fun p i => Sq i p) (pv f) := funext fun p =>
    (icg fun x => by rw [hF, chi]; ring).trans ((Sk_lc 1 _ _).trans (bil_half _ CA _ p))
  have n2 : ∫ x, (sf x * F x)^2 = bil M M Sbb (pv f) (pv f) := (icg fun x => by rw [hF]; ring).trans ((Sk_lc 2 _ _).trans (bil_sw (Y := CA) (Z := CA)).symm)
  have n3 : ∫ x, Lm F x ^ 2 = bil M M Naa (pv f) (pv f) := by rw [hF, NL_lc, ← bil_sw]; /-> ⊢ bil M M (sw L L CA NL CA) (pv f) (pv f) = bil M M Naa (pv f) (pv f) -/ rfl
  have n4 : ∫ x, sf x ^ 1 * (F x * F x) = bil M M Saa (pv f) (pv f) := by rw [hF, Sk_lc, ← bil_sw]; /-> ⊢ bil M M (sw L L CA (Sk 1) CA) (pv f) (pv f) = bil M M Saa (pv f) (pv f) -/ rfl
  have n5 : ∫ x, Lm (ph g) x * F x = bil L M Ja (ov g) (pv f) := by rw [hF, ph, Lt_lc, ← bil_sw]; /-> ⊢ bil L M (sw L L Z1 Lt CA) (ov g) (pv f) = bil L M Ja (ov g) (pv f) -/ rfl
  have S : 2 * bil L M JC (ov g) (pv f) ≤ bil L L JA (ov g) (ov g) + bil M M JB (pv f) (pv f) := psd_schur A.O.2.1 _ _
  have d (n) (X : Mt) (x y) : dt M (mv n (fun p i => X i p) x) y = bil n M X x y := by rw [dt_comm, ← bil_dt, bil_tr]
  have dl' : bil M M dl (pv f) (pv f) = dt M (pv f) (pv f) := scg fun i hi => by simp [dl, hi]
  unfold JA JB JC at S; simp only [bil_add, bil_sub, bil_mul, bil_div, bil_tm, pv_eq hg.rapid, dl'] at S
  rw [← d _ Jt, ← d _ Sq, ← v1, ← v2, ← v3, ← n2, ← n3, ← n4, ← n5, ← NY_eq A.H A.B, dt_comm (x := pv g) (y := pv (Lm F))] at S
  unfold BB
  --> ⊢ 0 ≤ (2 * ∫ (x : Space), f x * Lm g x) + (… - bil L L (BL 0) (ov g) (ov g)) + …
  linear_combination Y + B1 + B2 + B3 + S + base A.H A.C A.B hg + W0 * O0_le A.H A.W hg
theorem base' (A : All) (hf : Trial f) : bil L L GG (ov f) (ov f) ≤ h1 f := by
  linarith [base A.H A.C A.B hf, mul_nonneg A.B.1.2.1.le (kin_nn (rem f))]
theorem one3 (A : All) (hf : Trial f) : 0 ≤ h1 f + W3 * (∫ x, om1 x * f x ^ 2) - BB 3 f := by
  obtain ⟨-, -, -, -, -, -, s0, -, -, r0, -⟩ := A.O.1
  --> s0 : 0 < sb;  r0 : 0 < rh
  have := psd_bil A.O.2.2.2.2.1 (ov f); simp only [bil_add, bil_sub, bil_mul] at this
  --> this : 0 ≤ bil L L GG (ov f) (ov f) + W3 * bil L L O1 (ov f) (ov f) - bil L L (BL 3) (ov f) (ov f)
  have : 0 ≤ W3 := by unfold W3; /-> ⊢ 0 ≤ 68e-4 ^ 2 / 2 * rh / sb -/ positivity
  unfold BB; /-> ⊢ 0 ≤ (h1 f + W3 * ∫ (x : Space), om1 x * f x ^ 2) - bil L L (BL 3) (ov f) (ov f) -/ linarith [base' A hf, mul_le_mul_of_nonneg_left (O1_le A.H A.W hf) this]
def av (x : Space) : Fin 3 → ℝ := ![-x 1 / 2, x 0 / 2, 0]
@[fun_prop] theorem av_t (k) : Tempered fun x => av x k := by fin_cases k <;> simp [av] <;> fun_prop
def mden (b : ℝ) (f g : Space → ℝ) (x : Space) := (∑ k, ((pd (unit k) f x - b * av x k * g x)^2 + (pd (unit k) g x + b * av x k * f x)^2)) / 2 + vv x * (f x ^ 2 + g x ^ 2)
theorem mden_eq (b f g x) : mden b f g x = gradSq f x / 2 + gradSq g x / 2 + vv x * f x ^ 2 + vv x * g x ^ 2 + b * (f x * Lm g x - Lm f x * g x) + b^2/2 * (sf x * f x ^ 2 + sf x * g x ^ 2) := by
  simp [mden, gradSq, Fin.sum_univ_three, av, Lm, sf]; ring
@[fun_prop] theorem mden_i (b) (hf : Trial f) (hg : Trial g) : Integrable (mden b f g) := by rw [funext (mden_eq b f g)]; /-> ⊢ Integrable (fun x => gradSq f x / 2 + gradSq g x / 2 + vv x * f x ^ 2 + vv x * g x ^ 2 + b * (f x * Lm g x - Lm f x * g x) + b ^ 2 / 2 * (sf x * f x ^ 2 + sf x * g x ^ 2)) volume -/ fun_prop
theorem Mg_eq (b) (hf : Trial f) (hg : Trial g) : ∫ x, mden b f g x = h1 f + h1 g + 2 * b * (∫ x, f x * Lm g x) + b^2/2 * ((∫ x, sf x * f x ^ 2) + ∫ x, sf x * g x ^ 2) := by
  simp only [mden_eq]; isplit; rw [kin_self hf, kin_self hg, h1, h1, Lm_anti hf hg]; ring
def X1 (f : Space → ℝ) := Ka * (∫ x, (sf x + rh * om1 x) * f x ^ 2) + 0.0068^2/(1-sa) * (ca+cb) * (∫ x, f x ^ 2) - sa * BB 1 f
theorem one1 (A : All) (hf : Trial f) (hg : Trial g) : 0 ≤ (∫ x, mden 0.0068 f g x) + X1 f + X1 g + (1-sa) * ((W0+cg) * (∫ x, g x ^ 2) - BB 0 g - h1 f) := by
  obtain ⟨-, -, -, -, s0, s1, -, -, k0, r0, -⟩ := A.O.1
  --> s0 : 0 < sa;  s1 : sa < 1;  k0 : 0 < Ka;  r0 : 0 < rh
  have he := A.B.1.2.1; have t0 := sub_pos.2 s1
  --> he : 0 < eps;  t0 : 0 < 1 - sa
  have K {f g} (hf : Trial f) (hg : Trial g) : 0 ≤ 2 * 0.0068 * (∫ x, f x * Lm g x) + (1-sa) * (h1 g + (W0 + cg) * (∫ x, g x ^ 2) - BB 0 g) + sa * h1 f + X1 f + 0.0068^2/2 * ∫ x, sf x * f x ^ 2 := by
    have p := psd_bil A.O.2.2.1 (ov f); simp only [bil_add, bil_sub, bil_mul] at p
    --> p : 0 ≤ bil L L GG (ov f) (ov f) + W1 * bil L L O1 (ov f) (ov f) - bil L L (BL 1) (ov f) (ov f) - 68e-4 ^ 2 / (sa * (1 - sa)) * bil L L KL (ov f) (ov f)
    rw [show bil L L KL _ _ = _ from bil_sw (Y := Ct) (A := K2) (Z := Ct), pv_eq hf.rapid] at p
    --> p : 0 ≤ … - 68e-4 ^ 2 / (sa * (1 - sa)) * bil M M K2 (pv f) (pv f)
    have w : 0 ≤ W1 := by unfold W1; /-> ⊢ 0 ≤ Ka * rh / sa -/ positivity
    have j := JJ A (f := fun x => 0.0068/(1-sa) * f x) (by fun_prop) hg
    --> j : 0 ≤ (2 * ∫ (x : Space), 68e-4 / (1 - sa) * f x * Lm g x) + ((h1 g + (W0 + cg) * ∫ (x : Space), g x ^ 2) - BB 0 g) + (((∫ (x : Space), sf x * (68e-4 / (1 - sa) * f x) ^ 2) / eps + (ca + cb) * ∫ (x : Space), (68e-4 / (1 - sa) * f x) ^ 2) + bil M M K2 (pv fun x => 68e-4 / (1 - sa) * f x) (pv fun x => 68e-4 / (1 - sa) * f x))
    have e (t : ℝ) : bil M M K2 (pv fun x => t * f x) (pv fun x => t * f x) = t^2 * bil M M K2 (pv f) (pv f) := by
      simp only [bil, pv, mul_left_comm (chi _ _), integral_const_mul, mul_sum]; /-> ⊢ ∑ x ∈ range M, ∑ x_1 ∈ range M, (t * ∫ (a : Space), chi x a * f a) * K2 x x_1 * (t * ∫ (a : Space), chi x_1 a * f a) = ∑ x ∈ range M, ∑ i ∈ range M, t ^ 2 * ((∫ (x_1 : Space), chi x x_1 * f x_1) * K2 x i * ∫ (x : Space), chi i x * f x) -/ sring
    simp only [e, mul_pow, mul_assoc (0.0068/(1-sa)), mul_left_comm (sf _), integral_const_mul] at j
    --> j : 0 ≤ 2 * (68e-4 / (1 - sa) * ∫ (a : Space), f a * Lm g a) + … + (((68e-4 / (1 - sa)) ^ 2 * ∫ (a : Space), sf a * f a ^ 2) / eps + (ca + cb) * ((68e-4 / (1 - sa)) ^ 2 * ∫ (a : Space), f a ^ 2) + (68e-4 / (1 - sa)) ^ 2 * bil M M K2 (pv f) (pv f))
    have q := mul_le_mul_of_nonneg_left (O1_le A.H A.W hf) w
    --> q : W1 * bil L L O1 (ov f) (ov f) ≤ W1 * ∫ (x : Space), om1 x * f x ^ 2
    have sp : ∫ x, (sf x + rh * om1 x) * f x ^ 2 = (∫ x, sf x * f x ^ 2) + rh * ∫ x, om1 x * f x ^ 2 := by simp only [add_mul, mul_assoc]; /-> ⊢ ∫ (x : Space), sf x * f x ^ 2 + rh * (om1 x * f x ^ 2) = … -/ isplit
    rw [X1, sp, BB.eq_1 1]
    --> ⊢ 0 ≤ … + ((Ka * ((∫ (x : Space), sf x * f x ^ 2) + rh * ∫ (x : Space), om1 x * f x ^ 2) + 68e-4 ^ 2 / (1 - sa) * (ca + cb) * ∫ (x : Space), f x ^ 2) - sa * bil L L (BL 1) (ov f) (ov f)) + …
    generalize ht : 1 - sa = t at *
    --> t : ℝ;  ht : 1 - sa = t;  t0 : 0 < t;  p : 0 ≤ … - 68e-4 ^ 2 / (sa * t) * bil M M K2 (pv f) (pv f)
    --> j : 0 ≤ 2 * (68e-4 / t * ∫ (a : Space), f a * Lm g a) + … + (((68e-4 / t) ^ 2 * ∫ (a : Space), sf a * f a ^ 2) / eps + (ca + cb) * ((68e-4 / t) ^ 2 * ∫ (a : Space), f a ^ 2) + (68e-4 / t) ^ 2 * bil M M K2 (pv f) (pv f))
    --> ⊢ 0 ≤ … + t * … + sa * h1 f + ((… + 68e-4 ^ 2 / t * (ca + cb) * ∫ (x : Space), f x ^ 2) - sa * bil L L (BL 1) (ov f) (ov f)) + …
    linear_combination (norm := (apply le_of_eq; simp only [W1, Ka, ht]; field_simp; ring)) t * j + sa * (p + q + base' A hf)
  have z := K hg (g := fun _ => 0) (by fun_prop)
  --> z : 0 ≤ (2 * 68e-4 * ∫ (x : Space), g x * Lm (fun x => 0) x) + (1 - sa) * (((h1 fun x => 0) + (W0 + cg) * ∫ (x : Space), 0 ^ 2) - BB 0 fun x => 0) + sa * h1 g + X1 g + 68e-4 ^ 2 / 2 * ∫ (x : Space), sf x * g x ^ 2
  have zz : h1 (fun _ => 0) = 0 ∧ BB 0 (fun _ => 0) = 0 ∧ ∀ x, Lm (fun _ => 0) x = 0 := by simp [h1, kin, BB, bil, ov, Lm, pd_const]
  --> zz : (h1 fun x => 0) = 0 ∧ (BB 0 fun x => 0) = 0 ∧ ∀ (x : Space), Lm (fun x => 0) x = 0
  simp only [zz, mul_zero, zero_pow two_ne_zero, integral_zero] at z
  --> z : 0 ≤ 0 + (1 - sa) * (0 + 0 - 0) + sa * h1 g + X1 g + 68e-4 ^ 2 / 2 * ∫ (x : Space), sf x * g x ^ 2
  rw [Mg_eq _ hf hg]; /-> ⊢ 0 ≤ (h1 f + h1 g + 2 * 68e-4 * ∫ (x : Space), f x * Lm g x) + 68e-4 ^ 2 / 2 * ((∫ (x : Space), sf x * f x ^ 2) + ∫ (x : Space), sf x * g x ^ 2) + X1 f + X1 g + … -/ linarith [K hf hg]
theorem inner2 (A : All) (hf : Trial f) (hg : Trial g) {b : ℝ} (hb : b^2 ≤ 0.0068^2) :
    BB 2 f + BB 2 g ≤ ∫ x, (mden b f g x + (om2 x + 0.0016 + 0.0000412 * sf x) * (f x ^ 2 + g x ^ 2)) := by
  have K {f g} (hf : Trial f) (hg : Trial g) {b : ℝ} (hb : b^2 ≤ 0.0068^2) : BB 2 g ≤ h1 g + (∫ x, om2 x * g x ^ 2) + b * (∫ x, f x * Lm g x) + 0.0016 * (∫ x, f x ^ 2) + (b^2/2 + 0.0000412) * ∫ x, sf x * f x ^ 2 := by
    have p := psd_bil A.O.2.2.2.1 (ov g); simp only [bil_add, bil_sub, bil_mul, ← NY_eq A.H A.B] at p
    --> p : 0 ≤ bil L L GG (ov g) (ov g) + bil L L O2 (ov g) (ov g) - bil L L (BL 2) (ov g) (ov g) - 7225e-6 * ∫ (r : Space), Lm (ph g) r ^ 2
    have y := young hf hg (b/2) (e := 0.18) (by norm_num)
    --> y : 0 ≤ 2 * (b / 2) * ((∫ (x : Space), f x * Lm g x) - ∫ (x : Space), Lm (ph g) x * f x) + 0.18 * kin (rem g) (rem g) + (b / 2) ^ 2 / 0.18 * ∫ (x : Space), sf x * f x ^ 2
    have k : 0 ≤ ∫ x, (b * (Lm (ph g) x * f x) + 0.0016 * f x ^ 2 + 0.007225 * Lm (ph g) x ^ 2) := integral_nonneg fun x => by
      --> x : Space  ⊢ 0 x ≤ b * (Lm (ph g) x * f x) + 16e-4 * f x ^ 2 + 7225e-6 * Lm (ph g) x ^ 2
      simp only [Pi.zero_apply]; /-> ⊢ 0 ≤ b * (Lm (ph g) x * f x) + 16e-4 * f x ^ 2 + 7225e-6 * Lm (ph g) x ^ 2 -/ linarith [sq_nonneg (0.0032 * f x + b * Lm (ph g) x), mul_le_mul_of_nonneg_right hb (sq_nonneg (Lm (ph g) x))]
    isplit at k
    --> k : 0 ≤ ((b * ∫ (a : Space), Lm (ph g) a * f a) + 16e-4 * ∫ (a : Space), f a ^ 2) + 7225e-6 * ∫ (a : Space), Lm (ph g) a ^ 2
    have n : 0 ≤ ∫ x, sf x * f x ^ 2 := integral_nonneg fun x => mul_nonneg (sf_nn x) (sq_nonneg _)
    unfold BB; norm_num only at y
    --> y : 0 ≤ … + 9 / 50 * kin (rem g) (rem g) + (b / 2) ^ 2 / (9 / 50) * ∫ (x : Space), sf x * f x ^ 2
    --> ⊢ bil L L (BL 2) (ov g) (ov g) ≤ …
    linarith [base A.H A.C A.B hg, O2_le A.H A.W hg, mul_le_mul_of_nonneg_right A.O.1.2.2.2.2.2.2.2.2.2.2 (kin_nn (rem g)), mul_le_mul_of_nonneg_right hb n]
  have a := K hf hg hb; have c := K hg hf (b := -b) (by rwa [neg_sq])
  --> a : BB 2 g ≤ (((h1 g + ∫ (x : Space), om2 x * g x ^ 2) + b * ∫ (x : Space), f x * Lm g x) + 16e-4 * ∫ (x : Space), f x ^ 2) + (b ^ 2 / 2 + 412e-7) * ∫ (x : Space), sf x * f x ^ 2
  --> c : BB 2 f ≤ (((h1 f + ∫ (x : Space), om2 x * f x ^ 2) + -b * ∫ (x : Space), g x * Lm f x) + 16e-4 * ∫ (x : Space), g x ^ 2) + ((-b) ^ 2 / 2 + 412e-7) * ∫ (x : Space), sf x * g x ^ 2
  rw [Lm_anti hg hf] at c; simp only [mul_comm (Lm _ _)] at c
  --> c : BB 2 f ≤ ((… + -b * -∫ (x : Space), f x * Lm g x) + 16e-4 * ∫ (x : Space), g x ^ 2) + …
  simp only [mul_add, add_mul, mul_assoc]; isplit; rw [Mg_eq b hf hg]; /-> ⊢ BB 2 f + BB 2 g ≤ (h1 f + h1 g + 2 * b * ∫ (x : Space), f x * Lm g x) + b ^ 2 / 2 * ((∫ (x : Space), sf x * f x ^ 2) + ∫ (x : Space), sf x * g x ^ 2) + ((((∫ (a : Space), om2 a * f a ^ 2) + 16e-4 * ∫ (a : Space), f a ^ 2) + 412e-7 * ∫ (a : Space), sf a * f a ^ 2) + (((∫ (a : Space), om2 a * g a ^ 2) + 16e-4 * ∫ (a : Space), g a ^ 2) + 412e-7 * ∫ (a : Space), sf a * g a ^ 2)) -/ linarith
theorem farx {x : Space} (h : 841 ≤ sf x) (c : Space) : 3195 - 19 * (c 0 ^ 2 + c 1 ^ 2) ≤ ‖x - c‖^2 := by
  rw [nsq]; unfold sf at h; /-> h : 841 ≤ (x.ofLp 0 ^ 2 + x.ofLp 1 ^ 2) / 4  ⊢ … ≤ (x.ofLp 0 - c.ofLp 0) ^ 2 + (x.ofLp 1 - c.ofLp 1) ^ 2 + (x.ofLp 2 - c.ofLp 2) ^ 2 -/ nlinarith [sq_nonneg (x 0 - 20 * c 0), sq_nonneg (x 1 - 20 * c 1), sq_nonneg (x 2 - c 2)]
theorem farg (A : All) {x : Space} (h : 841 ≤ sf x) {j} (hj : j < L) : gg j x ≤ tt^2 :=
  le_trans (exp_le_exp.2 (mul_le_mul_of_nonpos_left (farx h (ctr j)) (by linarith [ex_pos j]))) (A.O.2.2.2.2.2.1 j hj).2
theorem farv (A : All) {x : Space} (h : 841 ≤ sf x) : 0 ≤ vv x := by
  have u : UU x ≤ ∑ j ∈ range L, |cu j| * tt^2 := by
    rw [← UU_eq A.B]; /-> ⊢ ∑ j ∈ range L, cu j * gg j x ≤ ∑ j ∈ range L, |cu j| * tt ^ 2 -/ exact sum_le_sum fun j hj => mul_le_mul (le_abs_self _) (farg A h (mem_range.1 hj)) (exp_pos _).le (abs_nonneg _)
  have k (y : ℝ) (hy : y^2 ≤ 9) : 1/‖x - !₂[0,y,0]‖^2 ≤ 1 := div_le_one_of_le₀ (le_trans (by simp; linarith) (farx h _)) (sq_nonneg _)
  have := A.O.2.2.2.2.2.2.2.1
  --> this : ∑ j ∈ range L, |cu j| * tt ^ 2 + 3 * eH ≤ kap
  simp only [vv, hd, eH] at this ⊢; /-> this : ∑ j ∈ range L, |cu j| * tt ^ 2 + 3 * 2e-6 ≤ kap  ⊢ 0 ≤ kap - UU x - 2e-6 * (1 / ‖x - !₂[0, 0, 0]‖ ^ 2 + 1 / ‖x - !₂[0, 2.507, 0]‖ ^ 2 + 1 / ‖x - !₂[0, -2.507, 0]‖ ^ 2) -/ linarith [k 0 (by norm_num), k 2.507 (by norm_num), k (-2.507) (by norm_num)]
theorem cutB (A : All) (hf : Trial f) {c : Space → ℝ} (hc : Tempered c) (c1 : ∀ x, c x ^ 2 ≤ 1) (c0 : ∀ x, sf x ≤ 841 → c x = 1) :
    BB 2 f ≤ BB 2 (fun x => c x * f x) + 0.00001 * ∫ x, f x ^ 2 := by
  have t0 : 0 < tt := by unfold tt; /-> ⊢ 0 < 1e-22 -/ norm_num
  have n : 0 ≤ ∫ x, f x ^ 2 := by positivity
  have K {j} (hj : j < L) {w : Space → ℝ} (hw : Tempered w) {k : ℝ} (k0 : 0 ≤ k) (h : ∀ x, w x ^ 2 * gg j x ≤ k^2) : |ov (fun x => w x * f x) j| ≤ k * √(1000 * ∫ x, f x ^ 2) := by
    refine abs_le_of_sq_le_sq ?_ (by positivity)
    --> ⊢ ov (fun x => w x * f x) j ^ 2 ≤ (k * √(1000 * ∫ (x : Space), f x ^ 2)) ^ 2
    rw [mul_pow, sq_sqrt (by positivity)]; simp only [ov, ← mul_assoc]
    --> ⊢ (∫ (r : Space), gg j r * w r * f r) ^ 2 ≤ k ^ 2 * 1000 * ∫ (x : Space), f x ^ 2
    refine (cauchy_schwarz (Decays₂.memLp (by fun_prop)) (Decays₂.memLp (by fun_prop))).trans (mul_le_mul_of_nonneg_right ?_ n)
    --> ⊢ ∫ (x : Space), (gg j x * w x) ^ 2 ≤ k ^ 2 * 1000
    refine (integral_mono (g := fun x => k^2 * gg j x) (by fun_prop) (by fun_prop) fun x => by linarith [mul_le_mul_of_nonneg_right (h x) (show 0 ≤ gg j x from (exp_pos _).le)]).trans ?_
    --> ⊢ ∫ (x : Space), k ^ 2 * gg j x ≤ k ^ 2 * 1000
    simp only [gg_cl, integral_const_mul, cl_one (iex_pos j), mul_one]; gcongr; /-> ⊢ ch j ≤ 1000 -/ exact (A.O.2.2.2.2.2.1 j hj).1
  have g1 (j x) : gg j x ≤ 1 := exp_le_one_iff.2 (by have := ex_pos j; rw [neg_mul, neg_nonpos]; /-> j : ℕ;  x : Space;  this : 0 < ex j  ⊢ 0 ≤ ex j * ‖x - ctr j‖ ^ 2 -/ positivity)
  have g0 (j x) : 0 ≤ gg j x := (exp_pos _).le
  have a {j} (hj : j < L) := K hj (w := fun _ => 1) (by fun_prop) zero_le_one (by simpa using g1 j)
  --> a : ∀ {j : ℕ}, j < L → |ov (fun x => 1 * f x) j| ≤ 1 * √(1000 * ∫ (x : Space), f x ^ 2)
  have b {j} (hj : j < L) := K hj hc zero_le_one fun x => by nlinarith [c1 x, g1 j x, g0 j x]
  --> b : ∀ {j : ℕ}, j < L → |ov (fun x => c x * f x) j| ≤ 1 * √(1000 * ∫ (x : Space), f x ^ 2)
  have d {j} (hj : j < L) := K hj (w := fun x => 1 - c x) (by fun_prop) (k := 2*tt) (by positivity) fun x => by
    --> j : ℕ;  hj : j < L;  x : Space  ⊢ (1 - c x) ^ 2 * gg j x ≤ (2 * tt) ^ 2
    rcases le_total (sf x) 841 with h | h
    --> h : sf x ≤ 841
    · simp [c0 x h]; /-> ⊢ 0 ≤ (2 * tt) ^ 2 -/ positivity
    --> h : 841 ≤ sf x
    · have : (1 - c x)^2 ≤ 4 := by nlinarith [c1 x, sq_nonneg (1 + c x)]
      nlinarith [farg A h hj, g0 j x]
  --> d : ∀ {j : ℕ}, j < L → |ov (fun x => (1 - c x) * f x) j| ≤ 2 * tt * √(1000 * ∫ (x : Space), f x ^ 2)
  have e (j) : ov (fun x => (1 - c x) * f x) j = ov f j - ov (fun x => c x * f x) j := by simp only [ov, sub_mul, one_mul, mul_sub]; /-> ⊢ ∫ (r : Space), gg j r * f r - gg j r * (c r * f r) = (∫ (r : Space), gg j r * f r) - ∫ (r : Space), gg j r * (c r * f r) -/ isplit
  simp only [one_mul, e] at a b d
  --> a : ∀ {j : ℕ}, j < L → |ov (fun x => f x) j| ≤ √(1000 * ∫ (x : Space), f x ^ 2)
  --> b : ∀ {j : ℕ}, j < L → |ov (fun x => c x * f x) j| ≤ √(1000 * ∫ (x : Space), f x ^ 2)
  --> d : ∀ {j : ℕ}, j < L → |ov f j - ov (fun x => c x * f x) j| ≤ 2 * tt * √(1000 * ∫ (x : Space), f x ^ 2)
  rw [← sub_le_iff_le_add']; refine le_trans ?_ (mul_le_mul_of_nonneg_right A.O.2.2.2.2.2.2.1 n)
  --> ⊢ (BB 2 f - BB 2 fun x => c x * f x) ≤ (∑ i ∈ range L, ∑ j ∈ range L, |BL 2 i j|) * (4000 * tt) * ∫ (x : Space), f x ^ 2
  simp only [BB, bil, ← sum_sub_distrib, sum_mul]; refine sum_le_sum fun i hi => sum_le_sum fun j hj => ?_
  --> i : ℕ;  hi : i ∈ range L;  j : ℕ;  hj : j ∈ range L
  --> ⊢ ov f i * BL 2 i j * ov f j - ov (fun x => c x * f x) i * BL 2 i j * ov (fun x => c x * f x) j ≤ |BL 2 i j| * (4000 * tt) * ∫ (x : Space), f x ^ 2
  rw [mem_range] at hi hj
  --> hi : i < L;  hj : j < L
  have q (y z u v B : ℝ) : y*B*z - u*B*v ≤ |B| * (|y-u| * |z| + |u| * |z-v|) := by
    simp only [mul_add, ← abs_mul]; /-> ⊢ y * B * z - u * B * v ≤ |B * ((y - u) * z)| + |B * (u * (z - v))| -/ linarith [le_abs_self (B*((y-u)*z)), le_abs_self (B*(u*(z-v)))]
  refine (q ..).trans ?_
  --> ⊢ |BL 2 i j| * (|ov f i - ov (fun x => c x * f x) i| * |ov f j| + |ov (fun x => c x * f x) i| * |ov f j - ov (fun x => c x * f x) j|) ≤ …
  grw [d hi, d hj, a hj, b hi]
  --> ⊢ |BL 2 i j| * (2 * tt * √(1000 * ∫ (x : Space), f x ^ 2) * √(1000 * ∫ (x : Space), f x ^ 2) + √(1000 * ∫ (x : Space), f x ^ 2) * (2 * tt * √(1000 * ∫ (x : Space), f x ^ 2))) ≤ …
  apply le_of_eq; /-> ⊢ |BL 2 i j| * (2 * tt * √(1000 * ∫ (x : Space), f x ^ 2) * √(1000 * ∫ (x : Space), f x ^ 2) + √(1000 * ∫ (x : Space), f x ^ 2) * (2 * tt * √(1000 * ∫ (x : Space), f x ^ 2))) = |BL 2 i j| * (4000 * tt) * ∫ (x : Space), f x ^ 2 -/ linear_combination 4 * tt * |BL 2 i j| * sq_sqrt (x := 1000 * ∫ x, f x ^ 2) (by positivity)
theorem qder (a s : ℝ) : HasDerivAt (fun s => max (s-a) 0 ^ 2) (2 * max (s-a) 0) s := by
  refine hasDerivAt_of_hasDerivAt_of_ne' (g := fun s => 2 * max (s-a) 0) (x := a) (fun y hy => ?_) (by fun_prop) (by fun_prop) s
  --> y : ℝ;  hy : y ≠ a  ⊢ HasDerivAt (fun s => max (s - a) 0 ^ 2) (2 * max (y - a) 0) y
  rcases hy.lt_or_gt with h | h
  --> h : y < a
  · refine ((hasDerivAt_const y (0:ℝ)).congr_deriv (by simp [h.le])).congr_of_eventuallyEq ((eventually_lt_nhds h).mono fun z hz => by simp [hz.le])
  --> h : a < y
  · refine ((((hasDerivAt_id' y).sub_const a).fun_pow 2).congr_deriv (by simp [h.le])).congr_of_eventuallyEq ((eventually_gt_nhds h).mono fun z hz => by simp [hz.le])
theorem exth : ∃ θ : Space → ℝ, Tempered θ ∧ Differentiable ℝ θ ∧ ∀ x, (sf x ≤ 841 → θ x = 0) ∧ (1401 ≤ sf x → θ x = π/2) ∧ gradSq θ x ≤ 0.0000316 * min (sf x) 1401 := by
  have D (s) := (((qder 841 s).fun_sub ((qder 1121 s).const_mul 2)).fun_add (qder 1401 s)).const_mul (π/313600)
  --> D : ∀ (s : ℝ), HasDerivAt (fun y => π / 313600 * (max (y - 841) 0 ^ 2 - 2 * max (y - 1121) 0 ^ 2 + max (y - 1401) 0 ^ 2)) (π / 313600 * (2 * max (s - 841) 0 - 2 * (2 * max (s - 1121) 0) + 2 * max (s - 1401) 0)) s
  refine ⟨fun x => π/313600 * (max (sf x - 841) 0 ^ 2 - 2 * max (sf x - 1121) 0 ^ 2 + max (sf x - 1401) 0 ^ 2), by fun_prop, fun x => (D _).differentiableAt.comp x (sf_d x), fun x => ⟨fun h => ?_, fun h => ?_, ?_⟩⟩
  --> x : Space;  h : sf x ≤ 841
  --> ⊢ (fun x => π / 313600 * (max (sf x - 841) 0 ^ 2 - 2 * max (sf x - 1121) 0 ^ 2 + max (sf x - 1401) 0 ^ 2)) x = 0
  · beta_reduce; rw [max_eq_right (by linarith), max_eq_right (by linarith), max_eq_right (by linarith)]; /-> ⊢ π / 313600 * (0 ^ 2 - 2 * 0 ^ 2 + 0 ^ 2) = 0 -/ ring
  --> x : Space;  h : 1401 ≤ sf x
  --> ⊢ (fun x => π / 313600 * (max (sf x - 841) 0 ^ 2 - 2 * max (sf x - 1121) 0 ^ 2 + max (sf x - 1401) 0 ^ 2)) x = π / 2
  · beta_reduce; rw [max_eq_left (by linarith), max_eq_left (by linarith), max_eq_left (by linarith)]; /-> ⊢ π / 313600 * ((sf x - 841) ^ 2 - 2 * (sf x - 1121) ^ 2 + (sf x - 1401) ^ 2) = π / 2 -/ ring
  --> x : Space
  --> ⊢ gradSq (fun x => π / 313600 * (max (sf x - 841) 0 ^ 2 - 2 * max (sf x - 1121) 0 ^ 2 + max (sf x - 1401) 0 ^ 2)) x ≤ 316e-7 * min (sf x) 1401
  simp only [gradSq, pd_comp (D _) (sf_d x), mul_pow, ← mul_sum, sf_g]
  --> ⊢ (π / 313600) ^ 2 * (2 * max (sf x - 841) 0 - 2 * (2 * max (sf x - 1121) 0) + 2 * max (sf x - 1401) 0) ^ 2 * sf x ≤ 316e-7 * min (sf x) 1401
  rcases le_total (sf x) 1401 with h | h
  --> h : sf x ≤ 1401
  · rw [min_eq_left h]; refine mul_le_mul_of_nonneg_right ?_ (sf_nn x)
    --> ⊢ … ≤ 316e-7
    refine le_trans (b := (3.1416/313600)^2 * 560^2) ?_ (by norm_num)
    --> ⊢ … ≤ (3.1416 / 313600) ^ 2 * 560 ^ 2
    gcongr <;> first | exact pi_lt_d4.le | (simp only [max_def]; split_ifs <;> linarith)
  --> h : 1401 ≤ sf x
  · rw [max_eq_left (by linarith), max_eq_left (by linarith), max_eq_left (by linarith), min_eq_right h]; /-> ⊢ (π / 313600) ^ 2 * (2 * (sf x - 841) - 2 * (2 * (sf x - 1121)) + 2 * (sf x - 1401)) ^ 2 * sf x ≤ 316e-7 * 1401 -/ linarith
def wl (x : Space) := om2 x + 0.00161 + 0.000057 * min (sf x) 1401
@[fun_prop] theorem wl_t : Tempered wl := by unfold wl; /-> ⊢ Tempered fun x => om2 x + 161e-5 + 57e-6 * min (sf x) 1401 -/ fun_prop
theorem one2 (A : All) (hf : Test f) (hg : Test g) {b : ℝ} (hb : b^2 ≤ 0.0068^2) :
    0 ≤ (∫ x, mden b f g x) + ((∫ x, wl x * f x ^ 2) - BB 2 f) + ((∫ x, wl x * g x ^ 2) - BB 2 g) := by
  obtain ⟨θ, tθ, dθ, h⟩ := exth
  --> θ : Space → ℝ;  tθ : Tempered θ;  dθ : Differentiable ℝ θ
  --> h : ∀ (x : Space), (sf x ≤ 841 → θ x = 0) ∧ (1401 ≤ sf x → θ x = π / 2) ∧ gradSq θ x ≤ 316e-7 * min (sf x) 1401
  have tf := hf.trial; have tg := hg.trial
  --> tf : Trial f;  tg : Trial g
  have c {f} (hf : Trial f) := cutB A hf (c := fun x => cos (θ x)) (by fun_prop) (fun _ => cos_sq_le_one _) fun x hx => by simp [(h x).1 hx]
  --> c : ∀ {f : Space → ℝ}, Trial f → BB 2 f ≤ (BB 2 fun x => cos (θ x) * f x) + 1e-5 * ∫ (x : Space), f x ^ 2
  have := (inner2 A (f := fun x => cos (θ x) * f x) (g := fun x => cos (θ x) * g x) (by fun_prop) (by fun_prop) hb).trans
    (integral_mono (g := fun x => mden b f g x + (wl x * f x ^ 2 + wl x * g x ^ 2) - 0.00001 * (f x ^ 2 + g x ^ 2)) (by fun_prop) (by fun_prop) fun x => ?_)
  --> this : ((BB 2 fun x => cos (θ x) * f x) + BB 2 fun x => cos (θ x) * g x) ≤ ∫ (x : Space), mden b f g x + (wl x * f x ^ 2 + wl x * g x ^ 2) - 1e-5 * (f x ^ 2 + g x ^ 2)
  · isplit at this; /-> this : … ≤ (∫ (a : Space), mden b f g a) + ((∫ (a : Space), wl a * f a ^ 2) + ∫ (a : Space), wl a * g a ^ 2) - 1e-5 * ((∫ (a : Space), f a ^ 2) + ∫ (a : Space), g a ^ 2) -/ linarith [c tf, c tg]
  --> x : Space
  --> ⊢ mden b (fun x => cos (θ x) * f x) (fun x => cos (θ x) * g x) x + (om2 x + 16e-4 + 412e-7 * sf x) * ((cos (θ x) * f x) ^ 2 + (cos (θ x) * g x) ^ 2) ≤ (fun x => mden b f g x + (wl x * f x ^ 2 + wl x * g x ^ 2) - 1e-5 * (f x ^ 2 + g x ^ 2)) x
  obtain ⟨h0, h1, h2⟩ := h x
  --> h0 : sf x ≤ 841 → θ x = 0;  h1 : 1401 ≤ sf x → θ x = π / 2
  --> h2 : gradSq θ x ≤ 316e-7 * min (sf x) 1401
  have d {f} (hf : Test f) (v) : pd v (fun x => cos (θ x) * f x) x = -sin (θ x) * pd v θ x * f x + cos (θ x) * pd v f x := by
    rw [pd_mul (by fun_prop) (hf.smooth.differentiable (by simp) x), pd_comp (hasDerivAt_cos _) (dθ x)]
  have q (p t : ℝ) : (cos (θ x) * p - sin (θ x) * t)^2 ≤ p^2 + t^2 := by
    linear_combination sq_nonneg (sin (θ x) * p + cos (θ x) * t) + (p^2+t^2) * sin_sq_add_cos_sq (θ x)
  have k (k) := add_le_add (q (pd (unit k) f x - b * av x k * g x) (pd (unit k) θ x * f x)) (q (pd (unit k) g x + b * av x k * f x) (pd (unit k) θ x * g x))
  --> k : ∀ (k : Fin 3), (cos (θ x) * (pd (unit k) f x - b * av x k * g x) - sin (θ x) * (pd (unit k) θ x * f x)) ^ 2 + (cos (θ x) * (pd (unit k) g x + b * av x k * f x) - sin (θ x) * (pd (unit k) θ x * g x)) ^ 2 ≤ (pd (unit k) f x - b * av x k * g x) ^ 2 + (pd (unit k) θ x * f x) ^ 2 + ((pd (unit k) g x + b * av x k * f x) ^ 2 + (pd (unit k) θ x * g x) ^ 2)
  have c1 := cos_sq_le_one (θ x)
  --> c1 : cos (θ x) ^ 2 ≤ 1
  have v : (vv x + om2 x + 0.0016 + 0.0000412 * sf x) * cos (θ x)^2 + gradSq θ x / 2 ≤ vv x + wl x - 0.00001 := by
    have a : vv x * cos (θ x)^2 ≤ vv x := by
      rcases le_total (sf x) 841 with h | h; simp [h0 h]; /-> h : 841 ≤ sf x -/ exact mul_le_of_le_one_right (farv A h) c1
    have b : sf x * cos (θ x)^2 ≤ min (sf x) 1401 := by
      rcases le_total (sf x) 1401 with h | h; rw [min_eq_left h]; exact mul_le_of_le_one_right (sf_nn x) c1; /-> h : 1401 ≤ sf x -/ simp [h1 h, h]
    unfold wl; /-> ⊢ … ≤ vv x + (om2 x + 161e-5 + 57e-6 * min (sf x) 1401) - 1e-5 -/ linarith [mul_le_of_le_one_right (show 0 ≤ om2 x from inv_nonneg.2 (by linarith [p2_ge x])) c1]
  simp only [mden, d hf, d hg, gradSq, Fin.sum_univ_three] at v ⊢
  --> v : … + (pd (unit 0) θ x ^ 2 + pd (unit 1) θ x ^ 2 + pd (unit 2) θ x ^ 2) / 2 ≤ vv x + wl x - 1e-5
  --> ⊢ (long)
  linear_combination (k 0 + k 1 + k 2) / 2 + (f x ^ 2 + g x ^ 2) * v
end BH
end
end

-- Module Ag
section
noncomputable section
namespace BH
open QM Numerics Finset Real Function
structure Ok (u : Config 6 → ℝ) : Prop where
  t : Test u
  p : Pauli 3 u
variable {u v : Config 6 → ℝ} {w : Space → ℝ}
theorem Ok.d (h : Ok u) : Differentiable ℝ u := h.t.smooth.differentiable (by simp)
def kd (b : ℝ) (u v : Config 6 → ℝ) (i : Fin 6) (x : Config 6) := (∑ k, ((pd (unitOf i k) u x - b * av (x i) k * v x)^2 + (pd (unitOf i k) v x + b * av (x i) k * u x)^2)) / 2
def ed (b : ℝ) (u v : Config 6 → ℝ) (x : Config 6) := ∑ i, kd b u v i x + mol.potential x * (u x ^ 2 + v x ^ 2)
def En (b : ℝ) (u v : Config 6 → ℝ) := ∫ x, ed b u v x
def nr (u : Config 6 → ℝ) := ∫ x, u x ^ 2
theorem nr_nn (u) : 0 ≤ nr u := by unfold nr; /-> ⊢ 0 ≤ ∫ (x : Config 6), u x ^ 2 -/ positivity
def Mn (w : Space → ℝ) (u : Config 6 → ℝ) := ∫ x, (∑ i, w (x i)) * u x ^ 2
theorem avi_t (i : Fin 6) (k) : Tempered fun x : Config 6 => av (x i) k := by fin_cases k <;> simp [av] <;> fun_prop
@[fun_prop] theorem kd_i (b i) (hu : Test u) (hv : Test v) : Integrable (kd b u v i) := by
  have := avi_t i; unfold kd; /-> this : ∀ (k : Fin 3), Tempered fun x => av (x i) k  ⊢ Integrable (fun x => (∑ k, ((pd (unitOf i k) u x - b * av (x i) k * v x) ^ 2 + (pd (unitOf i k) v x + b * av (x i) k * u x) ^ 2)) / 2) volume -/ fun_prop
@[fun_prop] theorem ed_i (b) (hu : Test u) (hv : Test v) : Integrable (ed b u v) := by have := mol_w; unfold ed; /-> this : Weight mol.potential  ⊢ Integrable (fun x => ∑ i, kd b u v i x + mol.potential x * (u x ^ 2 + v x ^ 2)) volume -/ fun_prop
theorem pot_i (hu : Test u) : Integrable fun x => mol.potential x * u x ^ 2 := by have := mol_w; generalize mol.potential = V at *; /-> V : (Fin 6 → Space) → ℝ;  this : Weight V  ⊢ Integrable (fun x => V x * u x ^ 2) volume -/ fun_prop
def LL (q : Fin 6 → Config 6 → ℝ) (Q : ℝ) := (∀ i, Integrable (q i) (Slice.one i).rest) ∧ ∑ i, ∫ x, q i x ∂(Slice.one i).rest = Q
section
variable {q r : Fin 6 → Config 6 → ℝ} {Q R : ℝ}
theorem LL.add (a : LL q Q) (b : LL r R) : LL (fun i x => q i x + r i x) (Q + R) := ⟨fun i => (a.1 i).add (b.1 i), by simp only [integral_add (a.1 _) (b.1 _), sum_add_distrib, a.2, b.2]⟩
theorem LL.sub (a : LL q Q) (b : LL r R) : LL (fun i x => q i x - r i x) (Q - R) := ⟨fun i => (a.1 i).sub (b.1 i), by simp only [integral_sub (a.1 _) (b.1 _), sum_sub_distrib, a.2, b.2]⟩
theorem LL.mul (a : LL q Q) (c : ℝ) : LL (fun i x => c * q i x) (c * Q) := ⟨fun i => (a.1 i).const_mul c, by simp only [integral_const_mul, ← mul_sum, a.2]⟩
theorem LL.nn (a : LL q Q) (h : ∀ i x, 0 ≤ q i x) : 0 ≤ Q := a.2 ▸ sum_nonneg fun i _ => integral_nonneg (h i)
theorem LL.of {F : Fin 6 → ℝ} (h : ∀ i, Integrable (r i) (Slice.one i).rest ∧ ∫ x, r i x ∂(Slice.one i).rest = F i) (e : ∀ i x, q i x = r i x) (s : ∑ i, F i = Q) : LL q Q := by
  obtain rfl : q = r := funext₂ e
  exact ⟨fun i => (h i).1, by simp only [(h _).2, s]⟩
end
def sl (u : Config 6 → ℝ) (i : Fin 6) (x : Config 6) (y : Space) := u ((Slice.one i).put x y)
theorem sl_t (hu : Test u) (i x) : Test (sl u i x) := (Slice.one i).test hu x
theorem sl_pd (hu : Test u) (i x k y) : pd (unit k) (sl u i x) y = pd (unitOf i k) u ((Slice.one i).put x y) := by
  have h := (hu.smooth.differentiable (by simp) _).hasFDerivAt.comp y (((Slice.one i).embed.hasFDerivAt.comp y (hasFDerivAt_sub_const ((Slice.one i).get x))).const_add x)
  --> h : HasFDerivAt (u ∘ fun x_1 => x + (⇑(Slice.one i).embed ∘ fun x_2 => x_2 - (Slice.one i).get x) x_1) (fderiv ℝ u (x + (⇑(Slice.one i).embed ∘ fun x_1 => x_1 - (Slice.one i).get x) y) ∘SL (Slice.one i).embed ∘SL ContinuousLinearMap.id ℝ Space) y
  exact congrArg (fun D : Space →L[ℝ] ℝ => D (unit k)) h.fderiv
theorem lN (hu : Test u) : LL (fun i x => ∫ y, sl u i x y ^ 2) (6 * nr u) := .of (fun i => (Slice.one i).lifts_sq hu.trial.rapid) (fun _ _ => rfl) (by simp [nr])
theorem lM (hu : Test u) (hw : Tempered w) : LL (fun i x => ∫ y, w y * sl u i x y ^ 2) (Mn w u) :=
  .of (fun i => (Slice.one i).lifts_mean hu.trial.rapid (v := w) (by fun_prop)) (fun _ _ => rfl) (by simp only [Mn, sum_mul, Slice.one_get]; /-> ⊢ ∑ i, ∫ (x : Config 6), w (x i) * u x ^ 2 = ∫ (x : Config 6), ∑ i, w (x i) * u x ^ 2 -/ isplit)
def RV (u : Config 6 → ℝ) := ∫ x, VR x * u x ^ 2
theorem lE (b) (hu : Test u) (hv : Test v) : LL (fun i x => ∫ y, mden b (sl u i x) (sl v i x) y) (En b u v - RV u - RV v) :=
  .of (fun i => (Slice.one i).fubini (G := fun x => kd b u v i x + vv (x i) * (u x ^ 2 + v x ^ 2)) (by fun_prop))
    (fun i x => by simp only [mden, sl_pd hu, sl_pd hv]; simp only [kd, sl, Slice.one_put, update_self]) (by
    --> ⊢ ∑ i, ∫ (x : Config 6), kd b u v i x + vv (x i) * (u x ^ 2 + v x ^ 2) = En b u v - RV u - RV v
    simp only [En, ed, RV, VR, mul_add, sub_mul, sum_mul]; have := mol_w; generalize mol.potential = V at *; isplit; simp only [sum_add_distrib]; ring)
theorem ok0 : Ok fun _ => 0 := ⟨by fun_prop, fun _ _ _ _ _ => by simp⟩
theorem En_eq (b) (hu : Test u) : En b u (fun _ => 0) = mol.energy u + b^2/2 * Mn sf u := by
  rw [energy_eq mol_w hu.trial]
  --> ⊢ (En b u fun x => 0) = (∑ i, (∫ (x : Config 6), gradSqOf i u x) / (2 * mol.mass i) + ∫ (x : Fin 6 → Space), mol.potential x * u x ^ 2) + b ^ 2 / 2 * Mn sf u
  have this (i x) : kd b u (fun _ => 0) i x = gradSqOf i u x / 2 + b^2/2 * (sf (x i) * u x ^ 2) := by simp [kd, gradSqOf, Fin.sum_univ_three, av, sf, pd_const]; /-> ⊢ (pd (unitOf i 0) u x ^ 2 + (b * (-(x i).ofLp 1 / 2) * u x) ^ 2 + (pd (unitOf i 1) u x ^ 2 + (b * ((x i).ofLp 0 / 2) * u x) ^ 2) + pd (unitOf i 2) u x ^ 2) / 2 = (pd (unitOf i 0) u x ^ 2 + pd (unitOf i 1) u x ^ 2 + pd (unitOf i 2) u x ^ 2) / 2 + b ^ 2 / 2 * (((x i).ofLp 0 ^ 2 + (x i).ofLp 1 ^ 2) / 4 * u x ^ 2) -/ ring
  --> this : ∀ (i : Fin 6) (x : Config 6), kd b u (fun x => 0) i x = gradSqOf i u x / 2 + b ^ 2 / 2 * (sf (x i) * u x ^ 2)
  simp only [En, ed, this, Mn, sum_mul, zero_pow two_ne_zero, add_zero, show ∀ i, mol.mass i = 1 from fun _ => rfl, mul_one]; have w := mol_w; generalize mol.potential = V at *; isplit; simp only [sum_add_distrib, ← mul_sum]; /-> V : (Fin 6 → Space) → ℝ;  w : Weight V  ⊢ (∑ x, (∫ (a : Config 6), gradSqOf x u a) / 2 + b ^ 2 / 2 * ∑ i, ∫ (a : Config 6), sf (a i) * u a ^ 2) + ∫ (a : Config 6), V a * u a ^ 2 = (∑ x, (∫ (x_1 : Config 6), gradSqOf x u x_1) / 2 + ∫ (x : Fin 6 → Space), V x * u x ^ 2) + b ^ 2 / 2 * ∑ i, ∫ (a : Config 6), sf (a i) * u a ^ 2 -/ ring
theorem En0 (hu : Test u) (hv : Test v) : En 0 u v = mol.energy u + mol.energy v := by
  have e {u} (hu : Test u) : mol.energy u = En 0 u fun _ => 0 := by simp [En_eq 0 hu]
  --> e : ∀ {u : (Fin 6 → Space) → ℝ}, Test u → mol.energy u = En 0 u fun x => 0
  rw [e hu, e hv, En, En, En, ← integral_add (ed_i _ hu ok0.t) (ed_i _ hv ok0.t)]
  --> ⊢ ∫ (x : Config 6), ed 0 u v x = ∫ (a : Config 6), ed 0 u (fun x => 0) a + ed 0 v (fun x => 0) a
  exact icg fun x => by simp [ed, kd, pd_const, sum_add_distrib, add_div]; /-> x : Config 6  ⊢ ∑ x_1, (∑ x_2, pd (unitOf x_1 x_2) u x ^ 2) / 2 + ∑ x_1, (∑ x_2, pd (unitOf x_1 x_2) v x ^ 2) / 2 + mol.potential x * (u x ^ 2 + v x ^ 2) = ∑ i, (∑ x_1, pd (unitOf i x_1) u x ^ 2) / 2 + mol.potential x * u x ^ 2 + (∑ i, (∑ x_1, pd (unitOf i x_1) v x ^ 2) / 2 + mol.potential x * v x ^ 2) -/ ring
theorem lH (hu : Test u) : LL (fun i x => h1 (sl u i x)) (mol.energy u - RV u) := by
  have := lE 0 hu ok0.t
  --> this : LL (fun i x => ∫ (y : Space), mden 0 (sl u i x) (sl (fun x => 0) i x) y) ((En 0 u fun x => 0) - RV u - RV fun x => 0)
  have z (i x) : h1 (sl (fun _ => 0) i x) = 0 := by unfold sl; /-> ⊢ (h1 fun y => (fun x => 0) ((Slice.one i).put x y)) = 0 -/ simp [h1, kin, pd_const]
  --> z : ∀ (i : Fin 6) (x : Config 6), h1 (sl (fun x => 0) i x) = 0
  simpa [Mg_eq 0 (sl_t hu _ _).trial (sl_t ok0.t _ _).trial, z, En_eq 0 hu, RV] using this
theorem lB (c) (hu : Test u) : LL (fun i x => BB c (sl u i x)) (CE c u + Ec c * nr u - RV u) := by
  have K (n) (A : Mt) (F : ℕ → Space → ℝ) (hF : ∀ a, Trial (F a)) : LL (fun i x => bil n n A (fun a => ∫ y, F a y * sl u i x y) fun a => ∫ y, F a y * sl u i x y) (tr n n A (g1 u F)) := by
    have h (i : Fin 6) := Slice.Lifts.sum (range n) fun a _ => Slice.Lifts.sum (range n) fun b _ => ((Slice.one i).lifts_overlaps hu.trial.rapid (f := F a) (g := F b) (by fun_prop) (by fun_prop)).const_mul (A a b)
    --> h : ∀ (i : Fin 6), (Slice.one i).Lifts u (fun u => ∑ a ∈ range n, ∑ a_1 ∈ range n, A a a_1 * ((∫ (y : Space), F a y * u y) * ∫ (y : Space), F a_1 y * u y)) (∑ a ∈ range n, ∑ a_1 ∈ range n, A a a_1 * (Slice.one i).rdm u (F a) (F a_1))
    refine .of h (fun i x => by simp only [bil, sl]; sring) ?_
    --> ⊢ ∑ i, ∑ a ∈ range n, ∑ a_1 ∈ range n, A a a_1 * (Slice.one i).rdm u (F a) (F a_1) = tr n n A (g1 u F)
    rw [← sum_comm_cycle]; refine scg fun a _ => scg fun b _ => ?_
    --> a : ℕ;  x✝¹ : a < n;  b : ℕ;  x✝ : b < n
    --> ⊢ ∑ z, A a b * (Slice.one z).rdm u (F a) (F b) = A a b * g1 u F a b
    rw [← mul_sum, sum_by_spin 3, sum2]; /-> ⊢ A a b * (∑ i with spin 3 i = 0, (Slice.one i).rdm u (F a) (F b) + ∑ i with spin 3 i = 1, (Slice.one i).rdm u (F a) (F b)) = A a b * g1 u F a b -/ simp [g1, spinRdm₁]
  have := (K L XT gg gg_trial).add (K M (zB c) chi chi_trial)
  --> this : LL (fun i x => (bil L L XT (fun a => ∫ (y : Space), gg a y * sl u i x y) fun a => ∫ (y : Space), gg a y * sl u i x y) + bil M M (zB c) (fun a => ∫ (y : Space), chi a y * sl u i x y) fun a => ∫ (y : Space), chi a y * sl u i x y) (tr L L XT (g1 u gg) + tr M M (zB c) (g1 u chi))
  simp only [BB_eq c (sl_t hu _ _).trial.rapid]
  --> ⊢ LL (fun i x => bil L L XT (ov (sl u i x)) (ov (sl u i x)) + bil M M (zB c) (pv (sl u i x)) (pv (sl u i x))) (CE c u + Ec c * nr u - RV u)
  rw [show CE c u + Ec c * nr u - RV u = tr L L XT (g1 u gg) + tr M M (zB c) (g1 u chi) by simp only [CE, nr, RV]; ring]; /-> ⊢ LL … (tr L L XT (g1 u gg) + tr M M (zB c) (g1 u chi)) -/ exact this
def Bd (b E : ℝ) (W : Config 6 → ℝ) := ∀ u v, Ok u → Ok v → 0 ≤ ∫ x, (ed b u v x + (W x - E) * (u x ^ 2 + v x ^ 2))
theorem Bd_eq (b E K : ℝ) (hw : Tempered w) (hu : Test u) (hv : Test v) : ∫ x, (ed b u v x + (K * ∑ i, w (x i) - E) * (u x ^ 2 + v x ^ 2)) = En b u v + K * (Mn w u + Mn w v) - E * (nr u + nr v) := by
  simp only [En, Mn, nr, mul_add, sub_mul, mul_assoc]; isplit; /-> ⊢ (∫ (a : Config 6), ed b u v a) + (((K * ∫ (a : Config 6), (∑ i, w (a i)) * u a ^ 2) - E * ∫ (a : Config 6), u a ^ 2) + ((K * ∫ (a : Config 6), (∑ i, w (a i)) * v a ^ 2) - E * ∫ (a : Config 6), v a ^ 2)) = (∫ (a : Config 6), ed b u v a) + ((K * ∫ (x : Config 6), (∑ i, w (x i)) * u x ^ 2) + K * ∫ (x : Config 6), (∑ i, w (x i)) * v x ^ 2) - ((E * ∫ (a : Config 6), u a ^ 2) + E * ∫ (a : Config 6), v a ^ 2) -/ ring
theorem ed_ims (b) (hu : Ok u) (hv : Ok v) {θ : Config 6 → ℝ} (d : Differentiable ℝ θ) (x) : ed b (fun x => cos (θ x) * u x) (fun x => cos (θ x) * v x) x + ed b (fun x => sin (θ x) * u x) (fun x => sin (θ x) * v x) x =
    ed b u v x + (∑ i, gradSqOf i θ x) / 2 * (u x ^ 2 + v x ^ 2) := by
  have du := hu.d; have dv := hv.d
  --> du : Differentiable ℝ u;  dv : Differentiable ℝ v
  have k (i) : kd b (fun x => cos (θ x) * u x) (fun x => cos (θ x) * v x) i x + kd b (fun x => sin (θ x) * u x) (fun x => sin (θ x) * v x) i x = (sin (θ x)^2 + cos (θ x)^2) * (kd b u v i x + gradSqOf i θ x / 2 * (u x ^ 2 + v x ^ 2)) := by
    simp (disch := fun_prop) only [kd, pd_mul, pd_comp (hasDerivAt_cos _) (d x), pd_comp (hasDerivAt_sin _) (d x), gradSqOf, Fin.sum_univ_three]; ring
  have := sum_congr (s₁ := univ) rfl fun i _ => k i
  --> this : ∑ i, (kd b (fun x => cos (θ x) * u x) (fun x => cos (θ x) * v x) i x + kd b (fun x => sin (θ x) * u x) (fun x => sin (θ x) * v x) i x) = ∑ i, (sin (θ x) ^ 2 + cos (θ x) ^ 2) * (kd b u v i x + gradSqOf i θ x / 2 * (u x ^ 2 + v x ^ 2))
  simp only [sin_sq_add_cos_sq, one_mul, sum_add_distrib, ← sum_mul, ← sum_div] at this
  --> this : ∑ x_1, kd b (fun x => cos (θ x) * u x) (fun x => cos (θ x) * v x) x_1 x + ∑ x_1, kd b (fun x => sin (θ x) * u x) (fun x => sin (θ x) * v x) x_1 x = ∑ x_1, kd b u v x_1 x + (∑ i, gradSqOf i θ x) / 2 * (u x ^ 2 + v x ^ 2)
  unfold ed; /-> ⊢ ∑ i, kd b (fun x => cos (θ x) * u x) (fun x => cos (θ x) * v x) i x + mol.potential x * ((fun x => cos (θ x) * u x) x ^ 2 + (fun x => cos (θ x) * v x) x ^ 2) + (∑ i, kd b (fun x => sin (θ x) * u x) (fun x => sin (θ x) * v x) i x + mol.potential x * ((fun x => sin (θ x) * u x) x ^ 2 + (fun x => sin (θ x) * v x) x ^ 2)) = ∑ i, kd b u v i x + mol.potential x * (u x ^ 2 + v x ^ 2) + … -/ linear_combination this + mol.potential x * (u x ^ 2 + v x ^ 2) * sin_sq_add_cos_sq (θ x)
def wa (x : Space) := sf x + rh * om1 x
@[fun_prop] theorem wa_t : Tempered wa := by unfold wa; /-> ⊢ Tempered fun x => sf x + rh * om1 x -/ fun_prop
def PW (c D : ℝ) := ∃ h : Space → ℝ, ContDiff ℝ (⊤:ℕ∞) h ∧ 0 ≤ D ∧ ∀ y, wl y ≤ 0.3017 ∧ wa y + gradSq h y / 2 + h y ^ 2 * (wl y + 5 * 0.3017 - D) ≤ c - 0.000001
theorem agmon {b E K c D E2 : ℝ} (P : PW c D) (hK : 0 < K) (h1 : Bd b (E + 6*K*c) fun x => K * ∑ i, wa (x i)) (h2 : Bd b E2 fun x => 1 * ∑ i, wl (x i)) (hE : E + D ≤ E2)
    (hu : Ok u) (hv : Ok v) : E * (nr u + nr v) ≤ En b u v := by
  obtain ⟨h, sh, D0, P⟩ := P
  --> h : Space → ℝ;  sh : ContDiff ℝ (↑⊤) h;  D0 : 0 ≤ D
  --> P : ∀ (y : Space), wl y ≤ 0.3017 ∧ wa y + gradSq h y / 2 + h y ^ 2 * (wl y + 5 * 0.3017 - D) ≤ c - 1e-6
  have dh := sh.differentiable (by simp)
  --> dh : Differentiable ℝ h
  let G : Config 6 → ℝ := fun x => K * (0.000001 + ∑ i, h (x i) ^ 2)
  have G0 (x) : 0 < G x := by positivity
  have sG : ContDiff ℝ (⊤:ℕ∞) G := by fun_prop
  obtain ⟨θ, hθ⟩ : ∃ θ : Config 6 → ℝ, θ = fun x => arctan √(G x) := ⟨_, rfl⟩
  have sθ : ContDiff ℝ (⊤:ℕ∞) θ := hθ ▸ (sG.sqrt fun x => (G0 x).ne').arctan
  have ok {p : ℝ → ℝ} (hp : ContDiff ℝ (⊤:ℕ∞) p) {u} (hu : Ok u) : Ok fun x => p (θ x) * u x :=
    ⟨⟨(hp.comp sθ).mul hu.t.smooth, hu.t.compact.mul_left⟩, fun i j a b x => by
      --> h1 : Bd b✝ (E + 6 * K * c) fun x => K * ∑ i, wa (x i);  h2 : Bd b✝ E2 fun x => 1 * ∑ i, wl (x i)
      --> hu✝ : Ok u✝;  p : ℝ → ℝ;  hp : ContDiff ℝ (↑⊤) p;  i j : Fin 6;  a : i ≠ j;  b : ↑i < 3 ↔ ↑j < 3
      --> x : Fin 6 → Space  ⊢ p (θ (x ∘ ⇑(Equiv.swap i j))) * u (x ∘ ⇑(Equiv.swap i j)) = -(p (θ x) * u x)
      simp only [hu.p i j a b x, hθ, G, comp_apply, Equiv.sum_comp (Equiv.swap i j) fun i => h (x i) ^ 2, mul_neg]⟩
  have I {u v} (hu : Ok u) (hv : Ok v) (K E : ℝ) {w : Space → ℝ} (hw : Tempered w) : Integrable fun x => ed b u v x + (K * ∑ i, w (x i) - E) * (u x ^ 2 + v x ^ 2) := by
    have := hu.t; have := hv.t; /-> this✝ : Test u;  this : Test v -/ fun_prop
  have cu := ok contDiff_cos hu; have cv := ok contDiff_cos hv; have su := ok contDiff_sin hu; have sv := ok contDiff_sin hv
  --> cu : Ok fun x => cos (θ x) * u x;  cv : Ok fun x => cos (θ x) * v x;  su : Ok fun x => sin (θ x) * u x
  --> sv : Ok fun x => sin (θ x) * v x
  have a := add_nonneg (h1 _ _ cu cv) (h2 _ _ su sv)
  --> a : 0 ≤ (∫ (x : Config 6), ed b (fun x => cos (θ x) * u x) (fun x => cos (θ x) * v x) x + ((fun x => K * ∑ i, wa (x i)) x - (E + 6 * K * c)) * ((cos (θ x) * u x) ^ 2 + (cos (θ x) * v x) ^ 2)) + ∫ (x : Config 6), ed b (fun x => sin (θ x) * u x) (fun x => sin (θ x) * v x) x + ((fun x => 1 * ∑ i, wl (x i)) x - E2) * ((sin (θ x) * u x) ^ 2 + (sin (θ x) * v x) ^ 2)
  rw [← integral_add (I cu cv _ _ wa_t) (I su sv _ _ wl_t)] at a
  --> a : 0 ≤ ∫ (a : Config 6), ed b (fun x => cos (θ x) * u x) (fun x => cos (θ x) * v x) a + (K * ∑ i, wa (a i) - (E + 6 * K * c)) * ((cos (θ a) * u a) ^ 2 + (cos (θ a) * v a) ^ 2) + (ed b (fun x => sin (θ x) * u x) (fun x => sin (θ x) * v x) a + (1 * ∑ i, wl (a i) - E2) * ((sin (θ a) * u a) ^ 2 + (sin (θ a) * v a) ^ 2))
  have := a.trans (integral_mono ((I cu cv _ _ wa_t).add (I su sv _ _ wl_t)) (I hu hv 0 E wa_t) fun x => ?_)
  --> this : 0 ≤ ∫ (x : Config 6), ed b u v x + (0 * ∑ i, wa (x i) - E) * (u x ^ 2 + v x ^ 2)
  · rw [Bd_eq _ _ _ wa_t hu.t hv.t] at this; /-> this : 0 ≤ En b u v + 0 * (Mn wa u + Mn wa v) - E * (nr u + nr v) -/ linarith
  --> x : Config 6
  --> ⊢ ed b (fun x => cos (θ x) * u x) (fun x => cos (θ x) * v x) x + (K * ∑ i, wa (x i) - (E + 6 * K * c)) * ((cos (θ x) * u x) ^ 2 + (cos (θ x) * v x) ^ 2) + (ed b (fun x => sin (θ x) * u x) (fun x => sin (θ x) * v x) x + (1 * ∑ i, wl (x i) - E2) * ((sin (θ x) * u x) ^ 2 + (sin (θ x) * v x) ^ 2)) ≤ ed b u v x + (0 * ∑ i, wa (x i) - E) * (u x ^ 2 + v x ^ 2)
  have g0 := G0 x
  --> g0 : 0 < G x
  have c2 : cos (θ x)^2 = 1 / (1 + G x) := by rw [hθ, cos_sq_arctan, sq_sqrt g0.le]
  have s2 : sin (θ x)^2 = G x * cos (θ x)^2 := by rw [sin_sq, c2]; field_simp; /-> ⊢ 1 + G x - 1 = G x -/ ring
  have gr (i) : gradSqOf i θ x ≤ cos (θ x)^2 * K * gradSq h (x i) := by
    rw [gradSq, mul_sum]; refine sum_le_sum fun k _ => ?_
    --> k : Fin 3;  x✝ : k ∈ univ  ⊢ pd (unitOf i k) θ x ^ 2 ≤ cos (θ x) ^ 2 * K * pd (unit k) h (x i) ^ 2
    have pG : pd (unitOf i k) G x = K * (2 * h (x i) * pd (unit k) h (x i)) := by
      simp only [G]; rw [pd_const_mul, pd_add (by fun_prop) (by fun_prop), pd_sum _ (fun _ _ => by fun_prop)]
      --> ⊢ K * (pd (unitOf i k) (fun x => 1e-6) x + ∑ i_1, pd (unitOf i k) (fun x => h (x i_1) ^ 2) x) = …
      simp [pd_const, pd_particle (f := fun y => h y ^ 2) i _ k ((dh _).fun_pow 2), pd_pow (dh _)]
    have le : K * h (x i)^2 ≤ G x := mul_le_mul_of_nonneg_left (by linarith [single_le_sum (f := fun i => h (x i)^2) (fun _ _ => sq_nonneg _) (mem_univ i)]) hK.le
    rw [c2, hθ, pd_comp (hasDerivAt_sqrt g0.ne').arctan (sG.differentiable (by simp) x), pG]
    --> ⊢ (1 / (1 + √(G x) ^ 2) * (1 / (2 * √(G x))) * (K * (2 * h (x i) * pd (unit k) h (x i)))) ^ 2 ≤ 1 / (1 + G x) * K * pd (unit k) h (x i) ^ 2
    refine le_of_eq_of_le (b := _ * (K * h (x i)^2 / (G x * (1 + G x)))) ?_ (mul_le_of_le_one_right (by positivity) (div_le_one_of_le₀ (by nlinarith) (by positivity)))
    --> ⊢ … = … * (K * h (x i) ^ 2 / (G x * (1 + G x)))
    simp only [mul_pow, div_pow, sq_sqrt g0.le]; /-> ⊢ 1 ^ 2 / (1 + G x) ^ 2 * (1 ^ 2 / (2 ^ 2 * G x)) * (K ^ 2 * (2 ^ 2 * h (x i) ^ 2 * pd (unit k) h (x i) ^ 2)) = … -/ field_simp
  have w5 (i) : ∑ j, wl (x j) ≤ wl (x i) + 5 * 0.3017 := by
    have := single_le_sum (f := fun j => 0.3017 - wl (x j)) (fun j _ => sub_nonneg.2 (P _).1) (mem_univ i)
    --> this : 0.3017 - wl (x i) ≤ ∑ x_1, (0.3017 - wl (x x_1))
    simp at this; /-> this : 0.3017 ≤ 6 * 0.3017 - ∑ x_1, wl (x x_1) + wl (x i) -/ linarith
  have key : ∑ i, wa (x i) + (∑ i, gradSq h (x i))/2 + (0.000001 + ∑ i, h (x i)^2) * (∑ j, wl (x j) - D) ≤ 6 * c := by
    have := sum_le_sum (s := univ) (f := fun i => wa (x i) + gradSq h (x i)/2 + h (x i)^2 * (∑ j, wl (x j) - D)) (g := fun _ => c - 0.000001) fun i _ => by
      --> i : Fin 6;  x✝ : i ∈ univ
      --> ⊢ wa (x i) + gradSq h (x i) / 2 + h (x i) ^ 2 * (∑ j, wl (x j) - D) ≤ c - 1e-6
      linarith [(P (x i)).2, mul_le_mul_of_nonneg_left (w5 i) (sq_nonneg (h (x i)))]
    --> this : ∑ i, (wa (x i) + gradSq h (x i) / 2 + h (x i) ^ 2 * (∑ j, wl (x j) - D)) ≤ ∑ i, (c - 1e-6)
    simp only [sum_add_distrib, ← sum_mul, ← sum_div, sum_const, card_univ, Fintype.card_fin, nsmul_eq_mul, Nat.cast_ofNat] at this
    --> this : ∑ x_1, wa (x x_1) + (∑ i, gradSq h (x i)) / 2 + (∑ i, h (x i) ^ 2) * (∑ j, wl (x j) - D) ≤ 6 * (c - 1e-6)
    linarith [w5 0, (P (x 0)).1]
  have gs := sum_le_sum (s := univ) fun i _ => gr i
  --> gs : ∑ i, gradSqOf i θ x ≤ ∑ i, cos (θ x) ^ 2 * K * gradSq h (x i)
  rw [← mul_sum] at gs
  --> gs : ∑ i, gradSqOf i θ x ≤ cos (θ x) ^ 2 * K * ∑ i, gradSq h (x i)
  have fin : cos (θ x)^2 * (K * ∑ i, wa (x i) - (E + 6*K*c)) + sin (θ x)^2 * (∑ j, wl (x j) - E2) + (∑ i, gradSqOf i θ x)/2 ≤ -E := by
    simp only [G] at s2
    --> s2 : sin (θ x) ^ 2 = K * (1e-6 + ∑ i, h (x i) ^ 2) * cos (θ x) ^ 2
    linear_combination gs / 2 + (cos (θ x)^2 * K) * key + sin (θ x)^2 * hE + (∑ j, wl (x j) - D) * s2 - E * sin_sq_add_cos_sq (θ x)
  simp only [Pi.add_apply]
  linear_combination ed_ims b hu hv (sθ.differentiable (by simp)) x + (u x ^ 2 + v x ^ 2) * fin

def SB : Set ℝ := {E | ∃ u v, Ok u ∧ Ok v ∧ nr u + nr v = 1 ∧ E = En 0.0068 u v}
theorem field_eq : energyInField 0.0068 6 3 nuclei = sInf SB := by
  have K (ψ : Config 6 → ℂ) (s : ContDiff ℝ (⊤:ℕ∞) ψ) (c : HasCompactSupport ψ) : Test (fun x => (ψ x).re) ∧ Test (fun x => (ψ x).im) ∧ (∫ x, ‖ψ x‖^2) = nr (fun x => (ψ x).re) + nr (fun x => (ψ x).im) ∧
      ∫ x, ((∑ i, ∑ k, ‖fderiv ℝ ψ x (Pi.single i (EuclideanSpace.single k 1)) + Complex.I * ((!₂[-0.0068 * x i 1 / 2, 0.0068 * x i 0 / 2, 0] : Space) k : ℝ) * ψ x‖^2 / (2 * mol.mass i)) + mol.potential x * ‖ψ x‖^2) = En 0.0068 (fun x => (ψ x).re) (fun x => (ψ x).im) := by
    have a : Test fun x => (ψ x).re := ⟨Complex.reCLM.contDiff.comp s, c.comp_left (g := Complex.re) rfl⟩
    have b : Test fun x => (ψ x).im := ⟨Complex.imCLM.contDiff.comp s, c.comp_left (g := Complex.im) rfl⟩
    have n (z : ℂ) : ‖z‖^2 = z.re^2 + z.im^2 := by rw [Complex.sq_norm, Complex.normSq_apply]; /-> ⊢ z.re * z.re + z.im * z.im = z.re ^ 2 + z.im ^ 2 -/ ring
    have i (u : Config 6 → ℝ) (_ : Test u) : Integrable fun x => u x ^ 2 := by fun_prop
    refine ⟨a, b, by simp only [n]; exact integral_add (i _ a) (i _ b), icg fun x => ?_⟩
    --> x : Config 6  ⊢ … = ed 68e-4 (fun x => (ψ x).re) (fun x => (ψ x).im) x
    have d (l : ℂ →L[ℝ] ℝ) (v) : pd v (fun x => l (ψ x)) x = l (fderiv ℝ ψ x v) := congrArg (fun D : Config 6 →L[ℝ] ℝ => D v) (l.hasFDerivAt.comp x (s.differentiable (by simp) x).hasFDerivAt).fderiv
    have d1 := d Complex.reCLM; have d2 := d Complex.imCLM
    --> d1 : ∀ (v : Config 6), pd v (fun x => Complex.reCLM (ψ x)) x = Complex.reCLM ((fderiv ℝ ψ x) v)
    --> d2 : ∀ (v : Config 6), pd v (fun x => Complex.imCLM (ψ x)) x = Complex.imCLM ((fderiv ℝ ψ x) v)
    simp only [Complex.reCLM_apply, Complex.imCLM_apply] at d1 d2
    --> d1 : ∀ (v : Config 6), pd v (fun x => (ψ x).re) x = ((fderiv ℝ ψ x) v).re
    --> d2 : ∀ (v : Config 6), pd v (fun x => (ψ x).im) x = ((fderiv ℝ ψ x) v).im
    have e (i k) : (!₂[-0.0068 * x i 1 / 2, 0.0068 * x i 0 / 2, 0] : Space) k = 0.0068 * av (x i) k := by fin_cases k <;> simp [av] <;> ring
    simp only [ed, kd, n, d1, d2, sum_div, show ∀ i, mol.mass i = 1 from fun _ => rfl, unitOf, unit]; congr 1
    refine sum_congr rfl fun i _ => sum_congr rfl fun k _ => ?_
    --> i : Fin 6;  x✝¹ : i ∈ univ;  k : Fin 3;  x✝ : k ∈ univ  ⊢ (long)
    have := e i k; dsimp only at this; rw [this]
    --> this : ![-68e-4 * (x i).ofLp 1 / 2, 68e-4 * (x i).ofLp 0 / 2, 0] k = 68e-4 * av (x i) k
    --> ⊢ ((… + Complex.I * ↑(68e-4 * av (x i) k) * ψ x).re ^ 2 + ((fderiv ℝ ψ x) (Pi.single i (EuclideanSpace.single k 1)) + Complex.I * ↑(68e-4 * av (x i) k) * ψ x).im ^ 2) / (2 * 1) = ((((fderiv ℝ ψ x) (Pi.single i (EuclideanSpace.single k 1))).re - 68e-4 * av (x i) k * (ψ x).im) ^ 2 + (((fderiv ℝ ψ x) (Pi.single i (EuclideanSpace.single k 1))).im + 68e-4 * av (x i) k * (ψ x).re) ^ 2) / 2
    simp only [Complex.add_re, Complex.add_im, Complex.mul_re, Complex.mul_im, Complex.I_re, Complex.I_im, Complex.ofReal_re, Complex.ofReal_im]; ring
  rw [energyInField, show ((3:ℕ):ℝ) - (6:ℕ)/2 = 0 by norm_num, mul_zero, add_zero, Particles.magneticEnergy]; congr 1; ext E; constructor
  --> E : ℝ  ⊢ (long)
  · rintro ⟨ψ, s, c, p, q, n, e⟩; obtain ⟨a, b, k, l⟩ := K ψ s c
    --> ψ : (Fin 6 → Space) → ℂ;  s : ContDiff ℝ (↑⊤) ψ;  c : HasCompactSupport ψ
    --> p : (molecule 6 3 nuclei).Allowed fun x => (ψ x).re
    --> q : (molecule 6 3 nuclei).Allowed fun x => (ψ x).im;  n : ∫ (x : Fin 6 → Space), ‖ψ x‖ ^ 2 = 1
    --> e : E = ∫ (x : Fin 6 → Space), ∑ i, ∑ k, ‖(fderiv ℝ ψ x) (Pi.single i (EuclideanSpace.single k 1)) + Complex.I * ↑(!₂[-68e-4 * (x i).ofLp 1 / 2, 68e-4 * (x i).ofLp 0 / 2, 0].ofLp k) * ψ x‖ ^ 2 / (2 * (molecule 6 3 nuclei).mass i) + (molecule 6 3 nuclei).potential x * ‖ψ x‖ ^ 2
    --> a : Test fun x => (ψ x).re;  b : Test fun x => (ψ x).im
    --> k : ∫ (x : Config 6), ‖ψ x‖ ^ 2 = (nr fun x => (ψ x).re) + nr fun x => (ψ x).im
    --> l : ∫ (x : Config 6), ∑ i, ∑ k, ‖(fderiv ℝ ψ x) (Pi.single i (EuclideanSpace.single k 1)) + Complex.I * ↑(!₂[-68e-4 * (x i).ofLp 1 / 2, 68e-4 * (x i).ofLp 0 / 2, 0].ofLp k) * ψ x‖ ^ 2 / (2 * mol.mass i) + mol.potential x * ‖ψ x‖ ^ 2 = En 68e-4 (fun x => (ψ x).re) fun x => (ψ x).im
    --> ⊢ E ∈ SB
    exact ⟨_, _, ⟨a, p⟩, ⟨b, q⟩, k ▸ n, e.trans l⟩
  --> E : ℝ  ⊢ (long)
  · rintro ⟨u, v, a, b, n, e⟩
    --> u v : Config 6 → ℝ;  a : Ok u;  b : Ok v;  n : nr u + nr v = 1;  e : E = En 68e-4 u v  ⊢ (long)
    have s : ContDiff ℝ (⊤:ℕ∞) fun x => (⟨u x, v x⟩ : ℂ) := Complex.equivRealProdCLM.symm.contDiff.comp (a.t.smooth.prodMk b.t.smooth)
    have c : HasCompactSupport fun x => (⟨u x, v x⟩ : ℂ) := a.t.compact.comp₂_left b.t.compact (m := Complex.mk) rfl
    obtain ⟨-, -, k, l⟩ := K _ s c
    --> k : ∫ (x : Config 6), ‖{ re := u x, im := v x }‖ ^ 2 = (nr fun x => { re := u x, im := v x }.re) + nr fun x => { re := u x, im := v x }.im
    --> l : ∫ (x : Config 6), ∑ i, ∑ k, ‖(fderiv ℝ (fun x => { re := u x, im := v x }) x) (Pi.single i (EuclideanSpace.single k 1)) + Complex.I * ↑(!₂[-68e-4 * (x i).ofLp 1 / 2, 68e-4 * (x i).ofLp 0 / 2, 0].ofLp k) * { re := u x, im := v x }‖ ^ 2 / (2 * mol.mass i) + mol.potential x * ‖{ re := u x, im := v x }‖ ^ 2 = En 68e-4 (fun x => { re := u x, im := v x }.re) fun x => { re := u x, im := v x }.im
    --> ⊢ (long)
    exact ⟨_, s, c, a.p, b.p, k.trans n, e.trans l.symm⟩
theorem bounds (A : All) (S : Sos.Facts) (P : Pot.Facts) (U : Up.Facts) {c D lo hi : ℝ} (pw : PW c D) (e0 : EU + 6 * (W0 + cg) ≤ Ec 0) (e2 : EU + 0.001 + D ≤ Ec 2)
    (e1 : sa * (EU - Ec 1) + 6 * (0.0068^2/(1-sa) * (ca+cb)) + 6 * Ka * c ≤ lo) (e3 : sb * (EU + 0.001 - Ec 3) + 6 * (0.0068^2/2) * c ≤ hi) (l0 : 0 ≤ lo) (h0 : 0 ≤ hi) (hh : hi ≤ 0.001) :
    -lo ≤ quantity ∧ quantity ≤ hi := by
  obtain ⟨F, ce⟩ := cert A.H A.B A.T S P
  --> F : ℕ → FockSpace.Label × Space → ℝ
  --> ce : ∀ c < 4, ∀ (ψ : (Fin 6 → Space) → ℝ), Test ψ → Pauli 3 ψ → (c = 0 → ell F ψ = 0) → 0 ≤ CE c ψ
  obtain ⟨-, -, -, -, a0, a1, b0, b1, k0, r0, -⟩ := A.O.1
  --> a0 : 0 < sa;  a1 : sa < 1;  b0 : 0 < sb;  b1 : sb < 1;  k0 : 0 < Ka;  r0 : 0 < rh
  have eu := upper A.H U
  --> eu : mol.groundEnergy < EU
  have R : Regular mol := regular_molecule _ _ _
  have gs {u} (hu : Ok u) : mol.groundEnergy * nr u ≤ mol.energy u := R.le_groundEnergy_iff.1 le_rfl u hu.t hu.p
  have cc (c) (hc : c < 4 ∧ c ≠ 0) {u} (hu : Ok u) := ce c hc.1 u hu.t hu.p fun h => (hc.2 h).elim
  --> cc : ∀ (c : ℕ), c < 4 ∧ c ≠ 0 → ∀ {u : Config 6 → ℝ}, Ok u → 0 ≤ CE c u
  have far {b : ℝ} (hb : b^2 ≤ 0.0068^2) : Bd b (Ec 2) fun x => 1 * ∑ i, wl (x i) := fun u v hu hv => by
    --> b : ℝ;  hb : b ^ 2 ≤ 68e-4 ^ 2;  u v : Config 6 → ℝ;  hu : Ok u;  hv : Ok v
    --> ⊢ 0 ≤ ∫ (x : Config 6), ed b u v x + ((fun x => 1 * ∑ i, wl (x i)) x - Ec 2) * (u x ^ 2 + v x ^ 2)
    have := (((lE b hu.t hv.t).add ((lM hu.t wl_t).sub (lB 2 hu.t))).add ((lM hv.t wl_t).sub (lB 2 hv.t))).nn fun i x => one2 A (sl_t hu.t i x) (sl_t hv.t i x) hb
    --> this : 0 ≤ En b u v - RV u - RV v + (Mn wl u - (CE 2 u + Ec 2 * nr u - RV u)) + (Mn wl v - (CE 2 v + Ec 2 * nr v - RV v))
    rw [Bd_eq _ _ _ wl_t hu.t hv.t]; /-> ⊢ 0 ≤ En b u v + 1 * (Mn wl u + Mn wl v) - Ec 2 * (nr u + nr v) -/ linarith [cc 2 (by simp) hu, cc 2 (by simp) hv]
  have near : Bd 0.0068 (mol.groundEnergy - lo + 6*Ka*c) fun x => Ka * ∑ i, wa (x i) := by
    suffices K : ∀ u v, Ok u → Ok v → ell F v = 0 → 0 ≤ ∫ x, (ed 0.0068 u v x + (Ka * ∑ i, wa (x i) - (mol.groundEnergy - lo + 6*Ka*c)) * (u x ^ 2 + v x ^ 2)) by
      --> K : ∀ (u v : Config 6 → ℝ), Ok u → Ok v → ell F v = 0 → 0 ≤ ∫ (x : Config 6), ed 68e-4 u v x + (Ka * ∑ i, wa (x i) - (mol.groundEnergy - lo + 6 * Ka * c)) * (u x ^ 2 + v x ^ 2)
      intro u v hu hv
      --> u v : Config 6 → ℝ;  hu : Ok u;  hv : Ok v
      --> ⊢ 0 ≤ ∫ (x : Config 6), ed 68e-4 u v x + ((fun x => Ka * ∑ i, wa (x i)) x - …) * (u x ^ 2 + v x ^ 2)
      by_cases z : ell F v = 0; /-> z : ell F v = 0 -/ exact K u v hu hv z
      --> z : ¬ell F v = 0
      have ok (a b : ℝ) : Ok fun x => a * u x + b * v x := ⟨by have := hu.t; have := hv.t; fun_prop, fun i j p q x => by simp only [hu.p i j p q x, hv.p i j p q x]; /-> a b : ℝ;  i j : Fin 6;  p : i ≠ j;  q : ↑i < 3 ↔ ↑j < 3;  x : Fin 6 → Space  ⊢ a * -u x + b * -v x = -(a * u x + b * v x) -/ ring⟩
      have := K _ _ (ok (ell F u) (ell F v)) (ok (-ell F v) (ell F u)) (by rw [ell_lin F hu.t.trial.rapid hv.t.trial.rapid]; /-> ⊢ -ell F v * ell F u + ell F u * ell F v = 0 -/ ring)
      --> this : 0 ≤ ∫ (x : Config 6), ed 68e-4 (fun x => ell F u * u x + ell F v * v x) (fun x => -ell F v * u x + ell F u * v x) x + (Ka * ∑ i, wa (x i) - (mol.groundEnergy - lo + 6 * Ka * c)) * ((ell F u * u x + ell F v * v x) ^ 2 + (-ell F v * u x + ell F u * v x) ^ 2)
      generalize ell F u = a at *; generalize ell F v = b at *
      --> a b : ℝ;  z : ¬b = 0
      --> this : 0 ≤ ∫ (x : Config 6), ed 68e-4 (fun x => a * u x + b * v x) (fun x => -b * u x + a * v x) x + … * ((a * u x + b * v x) ^ 2 + (-b * u x + a * v x) ^ 2)
      refine nonneg_of_mul_nonneg_right (this.trans_eq ?_) (by positivity : 0 < a^2+b^2)
      --> ⊢ ∫ (x : Config 6), ed 68e-4 (fun x => a * u x + b * v x) (fun x => -b * u x + a * v x) x + (Ka * ∑ i, wa (x i) - …) * ((a * u x + b * v x) ^ 2 + (-b * u x + a * v x) ^ 2) = (a ^ 2 + b ^ 2) * ∫ (x : Config 6), ed 68e-4 u v x + ((fun x => Ka * ∑ i, wa (x i)) x - (mol.groundEnergy - lo + 6 * Ka * c)) * (u x ^ 2 + v x ^ 2)
      rw [← integral_const_mul]; refine icg fun x => ?_
      --> x : Config 6  ⊢ … = (a ^ 2 + b ^ 2) * (ed 68e-4 u v x + …)
      have k (B i) : kd B (fun x => a * u x + b * v x) (fun x => -b * u x + a * v x) i x = (a^2+b^2) * kd B u v i x := by
        simp only [kd, pd_add ((hu.d x).const_mul _) ((hv.d x).const_mul _), pd_const_mul, Fin.sum_univ_three]; ring
      simp only [ed, k, ← mul_sum]; /-> ⊢ (a ^ 2 + b ^ 2) * ∑ i, kd 68e-4 u v i x + mol.potential x * … + (Ka * ∑ i, wa (x i) - …) * ((a * u x + b * v x) ^ 2 + (-b * u x + a * v x) ^ 2) = (a ^ 2 + b ^ 2) * (∑ i, kd 68e-4 u v i x + mol.potential x * (u x ^ 2 + v x ^ 2) + (Ka * ∑ i, wa (x i) - (mol.groundEnergy - lo + 6 * Ka * c)) * (u x ^ 2 + v x ^ 2)) -/ ring
    intro u v hu hv z
    --> u v : Config 6 → ℝ;  hu : Ok u;  hv : Ok v;  z : ell F v = 0
    have X {u} (hu : Ok u) := (((lM hu.t wa_t).mul Ka).add ((lN hu.t).mul (0.0068^2/(1-sa) * (ca+cb)))).sub ((lB 1 hu.t).mul sa)
    --> X : ∀ {u : Config 6 → ℝ}, Ok u → LL (fun i x => ((Ka * ∫ (y : Space), wa y * sl u i x y ^ 2) + 68e-4 ^ 2 / (1 - sa) * (ca + cb) * ∫ (y : Space), sl u i x y ^ 2) - sa * BB 1 (sl u i x)) (Ka * Mn wa u + 68e-4 ^ 2 / (1 - sa) * (ca + cb) * (6 * nr u) - sa * (CE 1 u + Ec 1 * nr u - RV u))
    have := ((((lE 0.0068 hu.t hv.t).add (X hu)).add (X hv)).add (((((lN hv.t).mul (W0+cg)).sub (lB 0 hv.t)).sub (lH hu.t)).mul (1-sa))).nn fun i x => one1 A (sl_t hu.t i x).trial (sl_t hv.t i x).trial
    --> this : 0 ≤ En 68e-4 u v - RV u - RV v + (Ka * Mn wa u + 68e-4 ^ 2 / (1 - sa) * (ca + cb) * (6 * nr u) - sa * (CE 1 u + Ec 1 * nr u - RV u)) + (Ka * Mn wa v + 68e-4 ^ 2 / (1 - sa) * (ca + cb) * (6 * nr v) - sa * (CE 1 v + Ec 1 * nr v - RV v)) + (1 - sa) * ((W0 + cg) * (6 * nr v) - (CE 0 v + Ec 0 * nr v - RV v) - (mol.energy u - RV u))
    have t0 := sub_pos.2 a1; have nu := nr_nn u; have nv := nr_nn v
    --> t0 : 0 < 1 - sa;  nu : 0 ≤ nr u;  nv : 0 ≤ nr v
    rw [Bd_eq _ _ _ wa_t hu.t hv.t]
    --> ⊢ 0 ≤ En 68e-4 u v + Ka * (Mn wa u + Mn wa v) - (mol.groundEnergy - lo + 6 * Ka * c) * (nr u + nr v)
    linear_combination this + sa * (cc 1 (by simp) hu + cc 1 (by simp) hv) + (1-sa) * (ce 0 (by simp) v hv.t hv.p (fun _ => z) + gs hu + nr v * (e0 + eu.le)) + (nr u + nr v) * (e1 + sa * eu.le)
  have low : ∀ E ∈ SB, mol.groundEnergy - lo ≤ E := by
    rintro _ ⟨u, v, hu, hv, n, rfl⟩; /-> u v : Config 6 → ℝ;  hu : Ok u;  hv : Ok v;  n : nr u + nr v = 1  ⊢ mol.groundEnergy - lo ≤ En 68e-4 u v -/ simpa only [n, mul_one] using agmon pw k0 near (far le_rfl) (by linarith) hu hv
  have n0 : nr (fun _ => 0) = 0 := by simp [nr]
  --> n0 : (nr fun x => 0) = 0
  have mem {u} (h : mol.IsState u) : En 0.0068 u (fun _ => 0) ∈ SB := ⟨u, _, ⟨⟨h.1, h.2.1⟩, h.2.2.1⟩, ok0, by rw [n0, add_zero]; exact h.2.2.2, rfl⟩
  --> mem : ∀ {u : (Fin 6 → Space) → ℝ}, mol.IsState u → (En 68e-4 u fun x => 0) ∈ SB
  have ne : SB.Nonempty := by
    by_contra n
    --> n : ¬SB.Nonempty  ⊢ False
    have := (R.le_groundEnergy_iff_states (E := EU)).2 fun u h => (n ⟨_, mem h⟩).elim
    --> this : EU ≤ mol.groundEnergy
    linarith
  rw [quantity, field_eq]; refine ⟨by linarith [le_csInf ne low], ?_⟩
  --> ⊢ sInf SB - (molecule 6 3 nuclei).groundEnergy ≤ hi
  obtain ⟨E, hE⟩ : ∃ E, E = min (sInf SB) (EU + 0.001) := ⟨_, rfl⟩
  have E1 : E ≤ EU + 0.001 := hE ▸ min_le_right _ _
  have wV : Weight fun x : Config 6 => 0.0068^2/2 * ∑ i, sf (x i) := by fun_prop
  have R' := R.perturb wV 0 fun x => mul_nonneg (by positivity) (sum_nonneg fun _ _ => sf_nn _)
  --> R' : Regular (mol.perturb fun x => 68e-4 ^ 2 / 2 * ∑ i, sf (x i))
  have pe {u} (hu : Test u) : (mol.perturb fun x => 0.0068^2/2 * ∑ i, sf (x i)).energy u = mol.energy u + 0.0068^2/2 * Mn sf u := by
    rw [energy_perturb mol_w wV hu.trial]; /-> ⊢ mol.energy u + mean (fun x => 68e-4 ^ 2 / 2 * ∑ i, sf (x i)) u = mol.energy u + 68e-4 ^ 2 / 2 * Mn sf u -/ simp only [mean, Mn, mul_assoc, integral_const_mul]
  have tr := R'.le_groundEnergy_iff.1 ((R'.le_groundEnergy_iff_states (E := E)).2 fun u h => by
    --> u : (Fin 6 → Space) → ℝ;  h : (mol.perturb fun x => 68e-4 ^ 2 / 2 * ∑ i, sf (x i)).IsState u
    --> ⊢ E ≤ (mol.perturb fun x => 68e-4 ^ 2 / 2 * ∑ i, sf (x i)).energy u
    rw [pe ⟨h.1, h.2.1⟩, ← En_eq _ ⟨h.1, h.2.1⟩, hE]; /-> ⊢ min (sInf SB) (EU + 1e-3) ≤ En 68e-4 u fun x => 0 -/ exact (min_le_left _ _).trans (csInf_le ⟨_, low⟩ (mem h)))
  --> tr : AtLeast (mol.perturb fun x => 68e-4 ^ 2 / 2 * ∑ i, sf (x i)) E
  have K {u} (hu : Ok u) : (E - hi + 6 * (0.0068^2/2) * c) * nr u ≤ mol.energy u + 0.0068^2/2 * Mn wa u := by
    have a : E * nr u ≤ _ := (tr u hu.t hu.p).trans_eq (pe hu.t)
    --> a : E * nr u ≤ mol.energy u + 68e-4 ^ 2 / 2 * Mn sf u
    have b := (((lH hu.t).add ((lM hu.t om1_t).mul W3)).sub (lB 3 hu.t)).nn fun i x => one3 A (sl_t hu.t i x).trial
    --> b : 0 ≤ mol.energy u - RV u + W3 * Mn om1 u - (CE 3 u + Ec 3 * nr u - RV u)
    have e : Mn wa u = Mn sf u + rh * Mn om1 u := by have := hu.t; simp only [Mn, wa, sum_add_distrib, ← mul_sum, add_mul, mul_assoc]; /-> this : Test u  ⊢ ∫ (x : Config 6), (∑ x_1, sf (x x_1)) * u x ^ 2 + rh * ((∑ i, om1 (x i)) * u x ^ 2) = (∫ (x : Config 6), (∑ i, sf (x i)) * u x ^ 2) + rh * ∫ (x : Config 6), (∑ i, om1 (x i)) * u x ^ 2 -/ isplit
    have p : 0 ≤ Mn sf u := integral_nonneg fun x => mul_nonneg (sum_nonneg fun _ _ => sf_nn _) (sq_nonneg _)
    have w : sb * W3 = 0.0068^2/2 * rh := by unfold W3; /-> ⊢ sb * (68e-4 ^ 2 / 2 * rh / sb) = 68e-4 ^ 2 / 2 * rh -/ field_simp
    have t0 := sub_pos.2 b1; have nu := nr_nn u
    --> t0 : 0 < 1 - sb;  nu : 0 ≤ nr u
    rw [e]; /-> ⊢ (E - hi + 6 * (68e-4 ^ 2 / 2) * c) * nr u ≤ mol.energy u + 68e-4 ^ 2 / 2 * (Mn sf u + rh * Mn om1 u) -/ linear_combination (1-sb) * a + sb * (b + cc 3 (by simp) hu + (0.0068^2/2) * p) + nr u * (e3 + sb * E1) + Mn om1 u * w
  have : E - hi ≤ mol.groundEnergy := R.le_groundEnergy_iff.2 fun u t p => by
    --> u : (Fin 6 → Space) → ℝ;  t : Test u;  p : mol.Allowed u
    --> ⊢ (E - hi) * ∫ (x : Fin 6 → Space), u x ^ 2 ≤ mol.energy u
    have := agmon (b := 0) (E := E - hi) (K := 0.0068^2/2) pw (by norm_num) (fun u v hu hv => by
      --> t : Test u✝;  p : mol.Allowed u✝;  u v : Config 6 → ℝ;  hu : Ok u;  hv : Ok v
      --> ⊢ 0 ≤ ∫ (x : Config 6), ed 0 u v x + ((fun x => 68e-4 ^ 2 / 2 * ∑ i, wa (x i)) x - (E - hi + 6 * (68e-4 ^ 2 / 2) * c)) * (u x ^ 2 + v x ^ 2)
      rw [Bd_eq _ _ _ wa_t hu.t hv.t, En0 hu.t hv.t]; linarith [K hu, K hv]) (far (by norm_num)) (by linarith) ⟨t, p⟩ ok0
    --> this : (E - hi) * (nr u + nr fun x => 0) ≤ En 0 u fun x => 0
    rw [n0, En_eq 0 t] at this; /-> this : (E - hi) * (nr u + 0) ≤ mol.energy u + 0 ^ 2 / 2 * Mn sf u -/ simpa [nr] using this
  rcases min_choice (sInf SB) (EU + 0.001) with h | h <;> linarith
end BH
end
end

-- Module Main
def Main.Facts : Prop :=
  (Numerics.«rh» ≤ (12.5501 : ℝ)) ∧
  ((Numerics.«EU» + ((6 : ℝ) * (Numerics.«W0» + Numerics.«cg»))) ≤ (Numerics.«Ec» (0 : ℕ))) ∧
  (((Numerics.«EU» + (0.001 : ℝ)) + (1.5960 : ℝ)) ≤ (Numerics.«Ec» (2 : ℕ))) ∧
  (((((Numerics.«sa» * (Numerics.«EU» - (Numerics.«Ec» (1 : ℕ)))) + ((6 : ℝ) * ((((0.0068 : ℝ) ^ (2 : ℕ)) / ((1 : ℝ) - Numerics.«sa»)) * (Numerics.«ca» + Numerics.«cb»)))) + (((6 : ℝ) * Numerics.«Ka») * (12.592 : ℝ)))) ≤ (0.00315300 : ℝ)) ∧
  ((((Numerics.«sb» * ((Numerics.«EU» + (0.001 : ℝ)) - (Numerics.«Ec» (3 : ℕ)))) + (((6 : ℝ) * (((0.0068 : ℝ) ^ (2 : ℕ)) / (2 : ℝ))) * (12.592 : ℝ)))) ≤ (0.00032750 : ℝ)) ∧
  True
theorem Facts.Gs (h : _root_.Facts) : Gs.Facts :=
  ⟨h.1, h.2.1, h.2.2.1, h.2.2.2.1, h.2.2.2.2.1, trivial⟩
theorem Facts.Cell (h : _root_.Facts) : Cell.Facts :=
  ⟨h.2.2.2.2.2.1, h.2.2.2.2.2.2.1, h.2.2.2.2.2.2.2.1, h.2.2.2.2.2.2.2.2.1, trivial⟩
theorem Facts.Base (h : _root_.Facts) : Base.Facts := …  -- left out, as it's much like another proof
theorem Facts.Two (h : _root_.Facts) : Two.Facts := …  -- left out, as it's much like another proof
theorem Facts.Sos (h : _root_.Facts) : Sos.Facts := …  -- left out, as it's much like another proof
theorem Facts.Up (h : _root_.Facts) : Up.Facts := …  -- left out, as it's much like another proof
theorem Facts.Pot (h : _root_.Facts) : Pot.Facts := …  -- left out, as it's much like another proof
theorem Facts.Mom (h : _root_.Facts) : Mom.Facts :=
  ⟨h.2.2.2.2.2.2.2.2.2.2.2.2.2.2.2.2.2.2.2.2.2.2.2.2.2.2.2.2.2.2.2.2.2.2.2.2.2.2.2.2.1, h.2.2.2.2.2.2.2.2.2.2.2.2.2.2.2.2.2.2.2.2.2.2.2.2.2.2.2.2.2.2.2.2.2.2.2.2.2.2.2.2.2.1, h.2.2.2.2.2.2.2.2.2.2.2.2.2.2.2.2.2.2.2.2.2.2.2.2.2.2.2.2.2.2.2.2.2.2.2.2.2.2.2.2.2.2.1, trivial⟩
theorem Facts.One (h : _root_.Facts) : One.Facts := …  -- left out, as it's much like another proof
theorem Facts.Main (h : _root_.Facts) : Main.Facts := …  -- left out, as it's much like another proof
section
noncomputable section
namespace BH
open QM Numerics Real
theorem polA (s : ℝ) (h0 : 0 ≤ s) (h1 : s ≤ 1401) : 0 ≤ (5687984734016299/1171875000000000)*s^0 + (1158491425770143187/195312500000000000)*s^1 + (166843206932762293451/11718750000000000000)*s^2 + (-9071313060273469/3906250000000000)*s^3 + (-2353173795415186820813/1406250000000000000000)*s^4 + (-54395008366763474271/125000000000000000000)*s^5 + (2203431740061547231451/22500000000000000000000)*s^6 + (7328761648933015211/93750000000000000000)*s^7 + … (the rest is mostly numbers)
theorem pwA (s : ℝ) (h0 : 0 ≤ s) (h1 : s ≤ 1401) : s + 12.5501 * (p1 s)⁻¹ + (0.727*s*(s+2*2.428)/(s+2.428)^2)^2*s/2 + (0.727*s^2/(s+2.428))^2 * ((p2 s)⁻¹ + 0.00161 + 0.000057 * s + 5 * 0.3017 - 1.5960) ≤ 12.592 - 0.000001 := by
  have a : 0 < p1 s := by unfold p1; /-> ⊢ 0 < 1 + 78e-3 * s + 149e-4 * s ^ 2 + 74e-5 * s ^ 4 -/ positivity
  have b : 0 < p2 s := by unfold p2; /-> ⊢ 0 < 10 / 3 + 1 / 576 * s ^ 4 -/ positivity
  rw [← sub_nonneg]; refine (div_nonneg (polA s h0 h1) (show 0 ≤ p1 s * p2 s * (s+2.428)^4 by positivity)).trans_eq ?_
  have d : 0 < s + 2.428 := by positivity
  generalize hq : s + 2.428 = q at *
  --> q : ℝ;  hq : s + 2.428 = q;  d : 0 < q  ⊢ (long)
  field_simp; subst hq; unfold p1 p2; /-> d : 0 < s + 2.428  ⊢ (long) -/ ring
theorem polB (s : ℝ) (h0 : 0 ≤ s) (h1 : 1401 ≤ s) : 0 ≤ (5687984734016299/1171875000000000)*s^0 + (1158491425770143187/195312500000000000)*s^1 + (166843206932762293451/11718750000000000000)*s^2 + (-9071313060273469/3906250000000000)*s^3 + (-3519501141139374095813/1406250000000000000000)*s^4 + (-147805849605043192711/125000000000000000000)*s^5 + (-2427107522554770975709/22500000000000000000000)*s^6 + (428756283971993551/7500000000000000000)*s^7 + (-62471602779598168637/7031250000000000000000)*s^8 + (-24802278564412889411/6000000000000000000000)*s^9 + (-14245404228258077243/360000000000000000000000)*s^10 + (51691377605713351/720000000000000000000)*s^11 + (305606783249220547/600000000000000000000000)*s^12 + (-1925203399317079/1200000000000000000000)*s^13 + (39326257303/9600000000000000000)*s^14 := by
  obtain ⟨u, hu, rfl⟩ : ∃ u : ℝ, 0 ≤ u ∧ s = u + 1401 := ⟨s - 1401, by linarith, by ring⟩
  --> ⊢ 0 ≤ 5687984734016299 / 1171875000000000 * (u + 1401) ^ 0 + … * (u + 1401) ^ 1 + … * (u + 1401) ^ 2 + … * (u + 1401) ^ 3 + … * (u + 1401) ^ 4 + … * (u + 1401) ^ 5 + … * (u + 1401) ^ 6 + … * (u + 1401) ^ 7 + … * (u + 1401) ^ 8 + … * (u + 1401) ^ 9 + … * (u + 1401) ^ 10 + … * (u + 1401) ^ 11 + … * (u + 1401) ^ 12 + … * (u + 1401) ^ 13 + 39326257303 / 9600000000000000000 * (u + 1401) ^ 14
  ring_nf; positivity
theorem pwB (s : ℝ) (h0 : 0 ≤ s) (h1 : 1401 ≤ s) : s + 12.5501 * (p1 s)⁻¹ + (0.727*s*(s+2*2.428)/(s+2.428)^2)^2*s/2 + (0.727*s^2/(s+2.428))^2 * ((p2 s)⁻¹ + 0.00161 + 0.000057 * 1401 + 5 * 0.3017 - 1.5960) ≤ 12.592 - 0.000001 := by
  have a : 0 < p1 s := by unfold p1; positivity
  have b : 0 < p2 s := by unfold p2; positivity
  rw [← sub_nonneg]; refine (div_nonneg (polB s h0 h1) (show 0 ≤ p1 s * p2 s * (s+2.428)^4 by positivity)).trans_eq ?_
  have d : 0 < s + 2.428 := by positivity
  generalize hq : s + 2.428 = q at *
  --> q : ℝ;  hq : s + 2.428 = q;  d : 0 < q  ⊢ (long)
  field_simp; subst hq; unfold p1 p2; ring
theorem pw (hr : rh ≤ 12.5501) : PW 12.592 1.5960 := by
  have d (y) : sf y + 2.428 ≠ 0 := by have := sf_nn y; /-> this : 0 ≤ sf y -/ positivity
  refine ⟨fun y => 0.727 * sf y ^ 2 / (sf y + 2.428), ContDiff.div (by fun_prop) (by fun_prop) d, by norm_num, fun y => ?_⟩
  --> y : Space
  --> ⊢ wl y ≤ 0.3017 ∧ wa y + gradSq (fun y => 0.727 * sf y ^ 2 / (sf y + 2.428)) y / 2 + (fun y => 0.727 * sf y ^ 2 / (sf y + 2.428)) y ^ 2 * (wl y + 5 * 0.3017 - 1.5960) ≤ 12.592 - 1e-6
  have s0 := sf_nn y
  --> s0 : 0 ≤ sf y
  constructor
  --> ⊢ wl y ≤ 0.3017
  · have : om2 y ≤ 0.30009 - 0.000057 * min (sf y) 1401 := by
      rw [om2, inv_le_iff_one_le_mul₀ (by linarith [p2_ge y]), p2]
      --> ⊢ 1 ≤ (0.30009 - 57e-6 * min (sf y) 1401) * (10 / 3 + 1 / 576 * sf y ^ 4)
      have a := min_le_left (sf y) 1401; have b := mul_le_mul_of_nonneg_right (min_le_right (sf y) 1401) (pow_nonneg s0 4)
      --> a : min (sf y) 1401 ≤ sf y;  b : min (sf y) 1401 * sf y ^ 4 ≤ 1401 * sf y ^ 4
      nlinarith [sq_nonneg (sf y ^ 2 - 1/4), sq_nonneg (sf y - 1/2), pow_nonneg s0 4]
    unfold wl; /-> ⊢ om2 y + 161e-5 + 57e-6 * min (sf y) 1401 ≤ 0.3017 -/ linarith
  --> ⊢ wa y + gradSq (fun y => 0.727 * sf y ^ 2 / (sf y + 2.428)) y / 2 + (fun y => 0.727 * sf y ^ 2 / (sf y + 2.428)) y ^ 2 * (wl y + 5 * 0.3017 - 1.5960) ≤ 12.592 - 1e-6
  have D : HasDerivAt (fun s : ℝ => 0.727 * s^2 / (s + 2.428)) (0.727*sf y*(sf y+2*2.428)/(sf y+2.428)^2) (sf y) :=
    (((hasDerivAt_pow 2 (sf y)).const_mul 0.727).fun_div ((hasDerivAt_id' (sf y)).add_const 2.428) (d y)).congr_deriv (by congr 1 <;> push_cast <;> ring)
  have g : gradSq (fun y => 0.727 * sf y ^ 2 / (sf y + 2.428)) y = (0.727*sf y*(sf y+2*2.428)/(sf y+2.428)^2)^2 * sf y := by
    simp only [gradSq, pd_comp D (sf_d y), mul_pow, ← Finset.mul_sum, sf_g]
  have r := mul_le_mul_of_nonneg_right hr (inv_nonneg.2 (zero_le_one.trans (p1_ge y)))
  --> r : rh * (p1 (sf y))⁻¹ ≤ 12.5501 * (p1 (sf y))⁻¹
  rw [g, wa, wl, om1, om2]
  --> ⊢ sf y + rh * (p1 (sf y))⁻¹ + (0.727 * sf y * (sf y + 2 * 2.428) / (sf y + 2.428) ^ 2) ^ 2 * sf y / 2 + … * ((p2 (sf y))⁻¹ + 161e-5 + 57e-6 * min (sf y) 1401 + 5 * 0.3017 - 1.5960) ≤ 12.592 - 1e-6
  rcases le_total (sf y) 1401 with h | h
  --> h : sf y ≤ 1401
  · rw [min_eq_left h]; refine le_trans ?_ (pwA _ s0 h); gcongr ?_ + _ + _; /-> ⊢ sf y + rh * (p1 (sf y))⁻¹ ≤ sf y + 12.5501 * (p1 (sf y))⁻¹ -/ linarith
  --> h : 1401 ≤ sf y
  · rw [min_eq_right h]; refine le_trans ?_ (pwB _ s0 h); gcongr ?_ + _ + _; linarith
end BH
end
theorem main : Facts → Claim (-0.00315300) ∧ ¬Claim (0.000327501) := fun h => by
  --> ⊢ Claim (-315300e-8) ∧ ¬Claim 327501e-9
  obtain ⟨r, e0, e2, e1, e3, -⟩ := h.Main
  --> r : Numerics.rh ≤ 12.5501;  e0 : Numerics.EU + 6 * (Numerics.W0 + Numerics.cg) ≤ Numerics.Ec 0
  --> e2 : Numerics.EU + 1e-3 + 1.5960 ≤ Numerics.Ec 2
  --> e1 : Numerics.sa * (Numerics.EU - Numerics.Ec 1) + 6 * (68e-4 ^ 2 / (1 - Numerics.sa) * (Numerics.ca + Numerics.cb)) + 6 * Numerics.Ka * 12.592 ≤ 315300e-8
  --> e3 : Numerics.sb * (Numerics.EU + 1e-3 - Numerics.Ec 3) + 6 * (68e-4 ^ 2 / 2) * 12.592 ≤ 32750e-8
  have := BH.bounds ⟨h.Gs, h.Cell, h.Base, h.Two, h.Mom, h.One⟩ h.Sos h.Pot h.Up (BH.pw r) e0 e2 e1 e3 (by norm_num) (by norm_num) (by norm_num)
  --> this : -315300e-8 ≤ quantity ∧ quantity ≤ 32750e-8
  exact ⟨this.1, fun c => by unfold Claim at c; /-> c : 327501e-9 ≤ quantity  ⊢ False -/ linarith [this.2]⟩
end
```
